# Electron affinity of LiNH₃: bounds proved in Lean

## Problem

I want rigorous lower and upper bounds on the electron affinity of a model transition state for passing a hydrogen atom from LiH to NH₂, in hartree. That is the ground-state energy with 13 electrons minus that with 14, at the same positions of the nuclei. The Hamiltonian is the nonrelativistic Coulomb one, with fixed point nuclei, and each energy includes their repulsion. The Lean file below gives their positions in bohr. Each energy is the infimum over states of every spin, whether or not all the electrons are bound.

## Result

The exact value is between 0 and 1.01562.

## The claim in Lean 4

```lean
import Mathlib

open MeasureTheory

abbrev Space := EuclideanSpace ℝ (Fin 3)

/-- `N` quantum particles: their masses, their potential energy, and a condition on their wave function. -/
structure Particles (N : ℕ) where
  mass : Fin N → ℝ
  potential : (Fin N → Space) → ℝ
  Allowed : ((Fin N → Space) → ℝ) → Prop

def Particles.IsState {N : ℕ} (S : Particles N) (ψ : (Fin N → Space) → ℝ) : Prop :=
  ContDiff ℝ (⊤ : ℕ∞) ψ ∧ HasCompactSupport ψ ∧ S.Allowed ψ ∧ ∫ x, ψ x ^ 2 = 1

noncomputable def kinetic {N : ℕ} (mass : Fin N → ℝ) (ψ : (Fin N → Space) → ℝ)
    (x : Fin N → Space) : ℝ :=
  ∑ i, ∑ k, fderiv ℝ ψ x (Pi.single i (EuclideanSpace.single k 1)) ^ 2 / (2 * mass i)

noncomputable def Particles.energy {N : ℕ} (S : Particles N) (ψ : (Fin N → Space) → ℝ) : ℝ :=
  ∫ x, (kinetic S.mass ψ x + S.potential x * ψ x ^ 2)

noncomputable def Particles.groundEnergy {N : ℕ} (S : Particles N) : ℝ :=
  sInf (S.energy '' {ψ | S.IsState ψ})

/-- The Pauli principle for electrons, of which the first `up` have spin up and the rest spin down. -/
def Pauli {N : ℕ} (up : ℕ) (ψ : (Fin N → Space) → ℝ) : Prop :=
  ∀ i j : Fin N, i ≠ j → (i.val < up ↔ j.val < up) → ∀ x, ψ (x ∘ Equiv.swap i j) = -ψ x

/-- The Coulomb energy of electrons at `x`, among nuclei given as (charge, position). -/
noncomputable def coulomb {N : ℕ} (nuclei : List (ℝ × Space)) (x : Fin N → Space) : ℝ :=
  ∑ i, ((∑ j ∈ Finset.Iio i, 1 / ‖x i - x j‖) - (nuclei.map fun n => n.1 / ‖x i - n.2‖).sum)

/-- The Coulomb repulsion of the nuclei, with each pair counted once. -/
noncomputable def nuclearRepulsion : List (ℝ × Space) → ℝ
  | [] => 0
  | n :: rest => (rest.map fun m => n.1 * m.1 / ‖n.2 - m.2‖).sum + nuclearRepulsion rest

/-- `N` electrons, `up` of them with spin up, among fixed nuclei. -/
noncomputable def molecule (N up : ℕ) (nuclei : List (ℝ × Space)) : Particles N where
  mass _ := 1
  potential x := coulomb nuclei x + nuclearRepulsion nuclei
  Allowed := Pauli up

/-- The same particles, with a further condition on their wave function. -/
def Particles.restrict {N : ℕ} (S : Particles N) (P : ((Fin N → Space) → ℝ) → Prop) : Particles N :=
  { S with Allowed := fun ψ => S.Allowed ψ ∧ P ψ }

/-- The same particles, with `V` added to their potential energy. -/
def Particles.perturb {N : ℕ} (S : Particles N) (V : (Fin N → Space) → ℝ) : Particles N :=
  { S with potential := fun x => S.potential x + V x }

/-- The energy levels, by the min-max principle. They are counted from 0, with multiplicity. -/
noncomputable def Particles.level {N : ℕ} (S : Particles N) (k : ℕ) : ℝ :=
  sInf {E | ∃ ψ : Fin (k + 1) → (Fin N → Space) → ℝ, ∀ c : Fin (k + 1) → ℝ, ∑ a, c a ^ 2 = 1 →
    S.IsState (∑ a, c a • ψ a) ∧ S.energy (∑ a, c a • ψ a) ≤ E}

noncomputable def mean {N : ℕ} (f ψ : (Fin N → Space) → ℝ) : ℝ :=
  ∫ x, f x * ψ x ^ 2

/-- The value of `A` in the ground state, or its least value if there are several: the lower limit of
`A ψ` as the energy of `ψ` tends to the lowest. -/
noncomputable def Particles.groundValue {N : ℕ} (S : Particles N) (A : ((Fin N → Space) → ℝ) → ℝ) : ℝ :=
  sSup {a | ∃ ε > 0, ∀ ψ, S.IsState ψ → S.energy ψ ≤ S.groundEnergy + ε → a ≤ A ψ}

noncomputable def nuclei : List (ℝ × Space) :=
  [(3, !₂[-4.614, -0.064, 0]), (1, !₂[-0.883, 0.117, 0]), (7, !₂[1.508, 0.233, 0]),
   (1, !₂[2.085, -0.777, -1.54]), (1, !₂[2.085, -0.777, 1.54])]

noncomputable def quantity : ℝ :=
  (molecule 13 7 nuclei).groundEnergy
    - (molecule 14 7 nuclei).groundEnergy

def Claim (bound : ℝ) : Prop :=
  bound ≤ quantity
```

## Numerical facts

These assertions were checked in ball arithmetic. The proof assumes them, as the proposition `Facts` about exact real numbers, with their definitions in the namespace `Numerics`. A body of `...` stands for an array in the certificate.

```python
# Left out here: 91 repetitive lines, which define qm_choices, qm_swap, qm_perms, qm_perm, qm_perm_sign, qm_gauss_derivative, qm_gauss_coefficient, qm_boys_down, qm_hermite_coulomb, qm_expansion, qm_product, qm_overlap and more.

def TI(k: Nat, i: Nat) -> Nat: ...
def AN(n: Nat) -> Nat: ...
def LN() -> Nat: ...
def NK(k: Nat) -> Nat:
    return 96 if k == 0 else 56 if k == 1 else 32
def cc(c: Nat, k: Nat) -> Nat:
    return c // 1792 if k == 0 else c // 32 % 56 if k == 1 else c % 32
def nc(n: Nat, k: Nat) -> Nat:
    return n // 1881 if k == 0 else n // 33 % 57 if k == 1 else n % 33
def nd(i: Nat, j: Nat, k: Nat) -> Nat:
    return i * 1881 + j * 33 + k
def cn(c: Nat, i: Nat, j: Nat, k: Nat) -> Nat:
    return nd(cc(c, 0) + i, cc(c, 1) + j, cc(c, 2) + k)
@table(3, 97)
def TG(k: Nat, i: Nat) -> Real:
    return TI(k, i) / 1000 - 70
def clo(c: Nat, k: Nat) -> Real:
    return TG(k, cc(c, k))
def ch(c: Nat, k: Nat) -> Real:
    return TG(k, cc(c, k) + 1) - clo(c, k)
@table(182457)
def bd(n: Nat) -> Nat:
    return 1 if nc(n, 0) == 0 or nc(n, 0) == 96 or nc(n, 1) == 0 or nc(n, 1) == 56 or nc(n, 2) == 32 else 0
@table(182457)
def sN(n: Nat) -> Real:
    return 65536 / AN(n)
lam = LN() / 65536
def quant(x: Real, k: Nat) -> Nat:
    return 0 if k == 0 else 2 ** (k - 1) + quant(x - 2 ** (k - 1), k - 1) if x > 2 ** (k - 1) else quant(x, k - 1)
assert all(TI(k, i) < TI(k, i + 1) for k in range(3) for i in range(NK(k)))
assert TI(0, 0) == 0 and TI(1, 0) == 0 and TI(2, 0) == 70000 and all(TI(k, NK(k)) == 140000 for k in range(3))
assert all(LN() <= AN(n) and AN(n) <= 6553600 and (bd(n) == 0 or AN(n) == AN(0)) for n in range(182457))
assert 0 < lam and lam <= 1

def VN(n: Nat) -> Nat: ...
def HN(n: Nat, k: Nat) -> Nat: ...
def DN(n: Nat, k: Nat) -> Nat: ...
def EP(n: Nat) -> Nat: ...
def GA(c: Nat, k: Nat) -> Nat: ...
def rN() -> Nat: ...
def rC(j: Nat, k: Nat) -> Real: ...
def rW(r: Nat, j: Nat) -> Real: ...
def rbf(n: Nat, j: Nat, s: Real) -> Real:
    return 1 / sqrt(1 + ((TG(0, nc(n, 0)) - rC(j, 0)) ** 2 + (TG(1, nc(n, 1)) - rC(j, 1)) ** 2 + (s * TG(2, nc(n, 2)) - rC(j, 2)) ** 2) * rC(j, 3))
@table(182457, 2, rN())
def rB(n: Nat, p: Nat, j: Nat) -> Real:
    return 0 if bd(n) == 1 else rbf(n, j, 1) + (rbf(n, j, -1) if p == 0 else -rbf(n, j, -1))
@table(182457, 64)
def FN(n: Nat, r: Nat) -> Nat:
    return quant(32768.5 + 8192 * sqrt(1 / sN(n)) * (rW(r, rN()) + sum(rW(r, j) * rB(n, r // 40, j) for j in range(rN()))), 16)
@table(182457, 3)
def XN(n: Nat, k: Nat) -> Nat:
    return TI(k, nc(n, k))
@table(182457)
def CP(n: Nat) -> Nat:
    return 2 ** 40 + 32 * 2 ** 30 + VN(n) * 64 - 32768 * (sum(FN(n, r) for r in range(40)) + sum(FN(n, 40 + r) for r in range(24)))
@table(182457)
def CM(n: Nat) -> Nat:
    return 2 ** 40 + 8 * 2 ** 30 + VN(n) * 64 + 32768 * sum(FN(n, 40 + r) for r in range(24)) - 32768 * sum(FN(n, r) for r in range(40))
def ndist(a: Nat, b: Nat) -> Nat:
    return (a - b) + (b - a)
def axr(n: Nat, m: Nat, k: Nat, d: Nat) -> Nat:
    return d * d + (d + HN(n, k) + HN(m, k)) * (DN(n, k) + DN(m, k)) // 64 + 1
def pok(x: Nat, r: Nat, b: Nat, e: Nat) -> Nat:
    k = (x - 2207613189121) // 1024
    return 1 if k == 0 or (e == 0 and k * k * r <= b * b * 1000000) else 0
def pchk(n: Nat, m: Nat) -> Nat:
    e = sum(FN(n, r) * FN(m, r) for r in range(40))
    o = sum(FN(n, 40 + r) * FN(m, 40 + r) for r in range(24))
    w = EP(n) + EP(m) + axr(n, m, 0, ndist(XN(n, 0), XN(m, 0))) + axr(n, m, 1, ndist(XN(n, 1), XN(m, 1)))
    b = AN(n) + AN(m) - LN()
    z = bd(n) + bd(m)
    return pok(e + o + CP(n) + CP(m), w + axr(n, m, 2, ndist(XN(n, 2), XN(m, 2))), b, z) * pok(e + CM(n) + CM(m) - o, w + axr(n, m, 2, ndist(XN(n, 2) + XN(m, 2), 140000)), b, z)
def ft(n: Nat, r: Nat) -> Real:
    return FN(n, r) / 8192 - 4
def vN(n: Nat) -> Real:
    return VN(n) / 1048576 - 64
def qN(n: Nat) -> Real:
    return sN(n) * (13 * vN(n) - sum(ft(n, r) ** 2 for r in range(64)) / 2)
assert all(0.55 * sum(ch(c, l) ** 2 for l in range(3)) <= EP(cn(c, i, j, k)) / 1000000 and all(ch(c, l) <= HN(cn(c, i, j, k), l) / 1000 and 2 * (GA(c, l) / 8192) * ch(c, l) <= DN(cn(c, i, j, k), l) / 64000 for l in range(3)) for c in range(172032) for i in range(2) for j in range(2) for k in range(2))
def slo(a: Real, b: Real, g: Real) -> Nat:
    return 1 if b - a <= 4 * g * a and a - b <= 4 * g * b else 0
assert all(slo(sN(cn(c, 0, i, j)), sN(cn(c, 1, i, j)), GA(c, 0) / 8192) == 1 and slo(sN(cn(c, i, 0, j)), sN(cn(c, i, 1, j)), GA(c, 1) / 8192) == 1 and slo(sN(cn(c, i, j, 0)), sN(cn(c, i, j, 1)), GA(c, 2) / 8192) == 1 for c in range(172032) for i in range(2) for j in range(2))
@table(182457, 22)
def PK(n: Nat, w: Nat) -> Nat:
    return sum(FN(n, 4 * w + j) * 65536 ** j for j in range(4)) if w < 16 else sum((XN(n, j) if w == 16 else HN(n, j) if w == 17 else DN(n, j)) * 2097152 ** j for j in range(3)) if w < 19 else CP(n) if w == 19 else CM(n) if w == 20 else EP(n) * 4294967296 + AN(n) * 2 + bd(n)
def pfast(ln: Nat, u0: Nat, u1: Nat, u2: Nat, u3: Nat, u4: Nat, u5: Nat, u6: Nat, u7: Nat, u8: Nat, u9: Nat, u10: Nat, u11: Nat, u12: Nat, u13: Nat, u14: Nat, u15: Nat, u16: Nat, u17: Nat, u18: Nat, u19: Nat, u20: Nat, u21: Nat, w0: Nat, w1: Nat, w2: Nat, w3: Nat, w4: Nat, w5: Nat, w6: Nat, w7: Nat, w8: Nat, w9: Nat, w10: Nat, w11: Nat, w12: Nat, w13: Nat, w14: Nat, w15: Nat, w16: Nat, w17: Nat, w18: Nat, w19: Nat, w20: Nat, w21: Nat) -> Nat:
    e = (u0 % 65536) * (w0 % 65536) + (u0 // 65536 % 65536) * (w0 // 65536 % 65536) + (u0 // 4294967296 % 65536) * (w0 // 4294967296 % 65536) + (u0 // 281474976710656) * (w0 // 281474976710656) + (u1 % 65536) * (w1 % 65536) + (u1 // 65536 % 65536) * (w1 // 65536 % 65536) + (u1 // 4294967296 % 65536) * (w1 // 4294967296 % 65536) + (u1 // 281474976710656) * (w1 // 281474976710656) + (u2 % 65536) * (w2 % 65536) + (u2 // 65536 % 65536) * (w2 // 65536 % 65536) + (u2 // 4294967296 % 65536) * (w2 // 4294967296 % 65536) + (u2 // 281474976710656) * (w2 // 281474976710656) + (u3 % 65536) * (w3 % 65536) + (u3 // 65536 % 65536) * (w3 // 65536 % 65536) + (u3 // 4294967296 % 65536) * (w3 // 4294967296 % 65536) + (u3 // 281474976710656) * (w3 // 281474976710656) + (u4 % 65536) * (w4 % 65536) + (u4 // 65536 % 65536) * (w4 // 65536 % 65536) + (u4 // 4294967296 % 65536) * (w4 // 4294967296 % 65536) + (u4 // 281474976710656) * (w4 // 281474976710656) + (u5 % 65536) * (w5 % 65536) + (u5 // 65536 % 65536) * (w5 // 65536 % 65536) + (u5 // 4294967296 % 65536) * (w5 // 4294967296 % 65536) + (u5 // 281474976710656) * (w5 // 281474976710656) + (u6 % 65536) * (w6 % 65536) + (u6 // 65536 % 65536) * (w6 // 65536 % 65536) + (u6 // 4294967296 % 65536) * (w6 // 4294967296 % 65536) + (u6 // 281474976710656) * (w6 // 281474976710656) + (u7 % 65536) * (w7 % 65536) + (u7 // 65536 % 65536) * (w7 // 65536 % 65536) + (u7 // 4294967296 % 65536) * (w7 // 4294967296 % 65536) + (u7 // 281474976710656) * (w7 // 281474976710656) + (u8 % 65536) * (w8 % 65536) + (u8 // 65536 % 65536) * (w8 // 65536 % 65536) + (u8 // 4294967296 % 65536) * (w8 // 4294967296 % 65536) + (u8 // 281474976710656) * (w8 // 281474976710656) + (u9 % 65536) * (w9 % 65536) + (u9 // 65536 % 65536) * (w9 // 65536 % 65536) + (u9 // 4294967296 % 65536) * (w9 // 4294967296 % 65536) + (u9 // 281474976710656) * (w9 // 281474976710656)
    o = (u10 % 65536) * (w10 % 65536) + (u10 // 65536 % 65536) * (w10 // 65536 % 65536) + (u10 // 4294967296 % 65536) * (w10 // 4294967296 % 65536) + (u10 // 281474976710656) * (w10 // 281474976710656) + (u11 % 65536) * (w11 % 65536) + (u11 // 65536 % 65536) * (w11 // 65536 % 65536) + (u11 // 4294967296 % 65536) * (w11 // 4294967296 % 65536) + (u11 // 281474976710656) * (w11 // 281474976710656) + (u12 % 65536) * (w12 % 65536) + (u12 // 65536 % 65536) * (w12 // 65536 % 65536) + (u12 // 4294967296 % 65536) * (w12 // 4294967296 % 65536) + (u12 // 281474976710656) * (w12 // 281474976710656) + (u13 % 65536) * (w13 % 65536) + (u13 // 65536 % 65536) * (w13 // 65536 % 65536) + (u13 // 4294967296 % 65536) * (w13 // 4294967296 % 65536) + (u13 // 281474976710656) * (w13 // 281474976710656) + (u14 % 65536) * (w14 % 65536) + (u14 // 65536 % 65536) * (w14 // 65536 % 65536) + (u14 // 4294967296 % 65536) * (w14 // 4294967296 % 65536) + (u14 // 281474976710656) * (w14 // 281474976710656) + (u15 % 65536) * (w15 % 65536) + (u15 // 65536 % 65536) * (w15 // 65536 % 65536) + (u15 // 4294967296 % 65536) * (w15 // 4294967296 % 65536) + (u15 // 281474976710656) * (w15 // 281474976710656)
    d0 = ndist(u16 % 2097152, w16 % 2097152)
    d1 = ndist(u16 // 2097152 % 2097152, w16 // 2097152 % 2097152)
    d2 = ndist(u16 // 4398046511104, w16 // 4398046511104)
    d3 = ndist(u16 // 4398046511104 + w16 // 4398046511104, 140000)
    w = u21 // 4294967296 + w21 // 4294967296 + (d0 * d0 + (d0 + u17 % 2097152 + w17 % 2097152) * (u18 % 2097152 + w18 % 2097152) // 64 + 1) + (d1 * d1 + (d1 + u17 // 2097152 % 2097152 + w17 // 2097152 % 2097152) * (u18 // 2097152 % 2097152 + w18 // 2097152 % 2097152) // 64 + 1)
    b = u21 % 4294967296 // 2 + w21 % 4294967296 // 2 - ln
    z = u21 % 2 + w21 % 2
    return pok(e + o + u19 + w19, w + (d2 * d2 + (d2 + u17 // 4398046511104 + w17 // 4398046511104) * (u18 // 4398046511104 + w18 // 4398046511104) // 64 + 1), b, z) * pok(e + u20 + w20 - o, w + (d3 * d3 + (d3 + u17 // 4398046511104 + w17 // 4398046511104) * (u18 // 4398046511104 + w18 // 4398046511104) // 64 + 1), b, z)
def prow(q: Nat) -> Nat:
    ln = LN()
    a0 = PK(min(8 * q + 0, 182456), 0)
    a1 = PK(min(8 * q + 0, 182456), 1)
    a2 = PK(min(8 * q + 0, 182456), 2)
    a3 = PK(min(8 * q + 0, 182456), 3)
    a4 = PK(min(8 * q + 0, 182456), 4)
    a5 = PK(min(8 * q + 0, 182456), 5)
    … (15 more lines like those above)
    a21 = PK(min(8 * q + 0, 182456), 21)
    b0 = PK(min(8 * q + 1, 182456), 0)
    b1 = PK(min(8 * q + 1, 182456), 1)
    b2 = PK(min(8 * q + 1, 182456), 2)
    b3 = PK(min(8 * q + 1, 182456), 3)
    b4 = PK(min(8 * q + 1, 182456), 4)
    b5 = PK(min(8 * q + 1, 182456), 5)
    … (15 more lines like those above)
    b21 = PK(min(8 * q + 1, 182456), 21)
    c0 = PK(min(8 * q + 2, 182456), 0)
    c1 = PK(min(8 * q + 2, 182456), 1)
    c2 = PK(min(8 * q + 2, 182456), 2)
    c3 = PK(min(8 * q + 2, 182456), 3)
    c4 = PK(min(8 * q + 2, 182456), 4)
    c5 = PK(min(8 * q + 2, 182456), 5)… (the rest is unrolled code or a table)
assert all(all(PK(n, w) % 65536 == FN(n, 4 * w + 0) and PK(n, w) // 65536 % 65536 == FN(n, 4 * w + 1) and PK(n, w) // 4294967296 % 65536 == FN(n, 4 * w + 2) and PK(n, w) // 281474976710656 == FN(n, 4 * w + 3) for w in range(16)) and PK(n, 16) % 2097152 == XN(n, 0) and PK(n, 16) // 2097152 % 2097152 == XN(n, 1) and PK(n, 16) // 4398046511104 == XN(n, 2) and PK(n, 17) % 2097152 == HN(n, 0) and PK(n, 17) // 2097152 % 2097152 == HN(n, 1) and PK(n, 17) // 4398046511104 == HN(n, 2) and PK(n, 18) % 2097152 == DN(n, 0) and PK(n, 18) // 2097152 % 2097152 == DN(n, 1) and PK(n, 18) // 4398046511104 == DN(n, 2) and PK(n, 21) // 4294967296 == EP(n) and PK(n, 21) % 4294967296 // 2 == AN(n) and PK(n, 21) % 2 == bd(n) for n in range(182457))
assert all(0 < prow(n) for n in range(22808))

def II() -> Real: ...
def MU() -> Real: ...
def r0(a: Nat) -> Real: ...
def th(a: Nat) -> Real: ...
def LA(c: Nat) -> Real: ...
def KA(c: Nat) -> Real: ...
@table(182457)
def uN(n: Nat) -> Real:
    return qN(n) + II() - (II() * lam + MU()) * sN(n)
def Wf(Z: Real, r: Real, t: Real, z: Real) -> Real:
    w = sqrt(max(z, r * r))
    return Z * (3 * w * w - z) / (2 * w ** 3) + (3 * Z / (4 * r) + Z * Z / (4 * t)) * max(0, 1 - z / (r * r))
def ghere(Z: Real, r: Real, t: Real, z: Real) -> Real:
    return Z / sqrt(z) if z > 1 else Wf(Z, r, t, z)
def lerp(t: Real, a: Real, b: Real) -> Real:
    return a + t * (b - a)
def gq(c: Nat, i: Nat, j: Nat, k: Nat) -> Real:
    return (((sN(cn(c, 1, j, k)) - sN(cn(c, 0, j, k))) / ch(c, 0)) ** 2 + ((sN(cn(c, i, 1, k)) - sN(cn(c, i, 0, k))) / ch(c, 1)) ** 2 + ((sN(cn(c, i, j, 1)) - sN(cn(c, i, j, 0))) / ch(c, 2)) ** 2) / sN(cn(c, i, j, k))
@table(172032, 2, 2, 2)
def uC(c: Nat, i: Nat, j: Nat, k: Nat) -> Real:
    return uN(cn(c, i, j, k)) - (KA(c) * gq(c, i, j, k) ** 2 + (1 / sN(cn(c, i, j, k))) ** 2 / KA(c)) / 16
def dz(c: Nat, a: Nat, k: Nat, i: Nat) -> Real:
    h = ch(c, k)
    return (clo(c, k) + h * (i / 4) - nX(a, k)) ** 2 - h * h / 64
@table(172032, 5, 5, 5)
def eC(c: Nat, i: Nat, j: Nat, k: Nat) -> Real:
    def f(p: Nat, q: Nat) -> Real:
        return lerp(k / 4, uC(c, p, q, 0), uC(c, p, q, 1))
    return lerp(i / 4, lerp(j / 4, f(0, 0), f(0, 1)), lerp(j / 4, f(1, 0), f(1, 1))) - sum(ghere(nZ(a), r0(a), th(a), dz(c, a, 0, i) + dz(c, a, 1, j) + dz(c, a, 2, k)) for a in range(5)) + LA(c)
@table(172032)
def hC(c: Nat) -> Real:
    return sum(1 / eC(c, i + p, j + q, k + r) for i in range(4) for j in range(4) for k in range(4) for p in range(2) for q in range(2) for r in range(2)) / 512
def cvol(c: Nat) -> Real:
    return ch(c, 0) * ch(c, 1) * ch(c, 2)
def tC(c: Nat) -> Real:
    return sum(th(a) if sum(max(0, max(clo(c, k) - nX(a, k), nX(a, k) - clo(c, k) - ch(c, k))) ** 2 for k in range(3)) < r0(a) ** 2 else 0 for a in range(5))
def kC(c: Nat, k: Nat) -> Real:
    return 1 / 2 - tC(c) - LA(c) * ch(c, k) ** 2 / pi ** 2
@table(172032, 3)
def cC(c: Nat, k: Nat) -> Real:
    return 2 * cvol(c) * kC(c, k) / ch(c, k) ** 2
def dC(c: Nat) -> Real:
    return cvol(c) * (1 / hC(c) - LA(c))
assert all(0 < r0(a) and r0(a) < 1 and 0 < th(a) for a in range(5))
assert all(bd(n) == 0 or 0.2 <= uN(n) for n in range(182457))
assert all(0 <= LA(c) and 0 < KA(c) and 0 < hC(c) and all(0 < kC(c, k) for k in range(3)) and all(0 < eC(c, i, j, k) for i in range(5) for j in range(5) for k in range(5)) for c in range(172032))
assert r0(3) == r0(4) and th(3) == th(4)

def KN(p: Nat) -> Nat: ...
def XV(p: Nat, r: Nat, c: Nat) -> Real: ...
def vi(b: Nat, l: Nat) -> Nat: ...
def own(l: Nat) -> Nat: ...
def onf(l: Nat) -> Nat: ...
def blk(c: Nat) -> Nat: ...
def lpos(c: Nat) -> Nat: ...
def flp(f: Nat, e: Nat) -> Nat: ...
def NY(p: Nat) -> Nat: ...
def nS(p: Nat, b: Nat) -> Nat: ...
def gi(p: Nat, b: Nat, s: Nat) -> Nat: ...
def sd(p: Nat, b: Nat, s: Nat) -> Nat: ...
def gpos(p: Nat, b: Nat, i: Nat) -> Nat: ...
def yb(p: Nat, i: Nat, t: Nat) -> Nat: ...
def yP(p: Nat, i: Nat, e: Nat) -> Real: ...
def bW(p: Nat, b: Nat, s: Nat, t: Nat) -> Real: ...
def gZ(p: Nat, r: Nat, i: Nat) -> Real: ...
def st(k: Nat) -> Nat:
    return 1792 if k == 0 else 32 if k == 1 else 1
def sb(k: Nat) -> Nat:
    return 81 if k == 0 else 9 if k == 1 else 1
@table(172032, 3)
def gC(c: Nat, k: Nat) -> Real:
    return cC(c, k) * cC(c + st(k), k) / (cC(c, k) + cC(c + st(k), k)) if cc(c, k) + 1 < NK(k) else 0
def g0(c: Nat) -> Real:
    return cC(c, 2) if cc(c, 2) == 0 else 0
def dd(p: Nat, c: Nat) -> Real:
    return dC(c) + p * g0(c)
def yc(p: Nat, i: Nat, e: Nat) -> Nat:
    return vi(yb(p, i, 0), flp(yb(p, i, 2), e))
def ld(p: Nat, b: Nat, l: Nat) -> Real:
    return dd(p, vi(b, l)) if own(l) == 1 else 0 if vi(b, l) < 172032 else 1
def lg(b: Nat, l: Nat, k: Nat) -> Real:
    return gC(vi(b, l), k) if own(l) == 1 else 0
def lA(p: Nat, b: Nat, i: Nat, j: Nat) -> Real:
    return ld(p, b, i) + sum(lg(b, i, k) + (lg(b, i - sb(k), k) if sb(k) <= i else 0) for k in range(3)) if j == i else -2 * lg(b, i, 0) if j == i + 81 else -2 * lg(b, i, 1) if j == i + 9 else -2 * lg(b, i, 2) if j == i + 1 else 0
@table(2, 336, 729, 60)
def bP(p: Nat, b: Nat, l: Nat, s: Nat) -> Real:
    return 0 if onf(l) == 0 or nS(p, b) <= s else sum(yP(p, gi(p, b, s), e) if flp(sd(p, b, s), e) == l else 0 for e in range(64))
@table(2, 336, 729, 60)
def bQ(p: Nat, b: Nat, l: Nat, s: Nat) -> Real:
    return 0 if onf(l) == 0 or nS(p, b) <= s else sum(bW(p, b, s, t) * bP(p, b, l, t) for t in range(nS(p, b)))
def bR(p: Nat, b: Nat, i: Nat, j: Nat) -> Real:
    return 0 if onf(i) == 0 or onf(j) == 0 else sum(bP(p, b, i, s) * bQ(p, b, j, s) for s in range(nS(p, b)))
def gE(p: Nat, b: Nat, i: Nat, j: Nat) -> Real:
    return bW(p, b, gpos(p, b, i), gpos(p, b, j)) if gpos(p, b, i) < nS(p, b) and gpos(p, b, j) < nS(p, b) else 0
def PH(p: Nat, r: Nat, c: Nat) -> Real:
    return dd(p, c) * XV(p, r, c) + sum((gC(c, k) * (XV(p, r, c) - XV(p, r, c + st(k))) if c + st(k) < 172032 else 0) - (gC(c - st(k), k) * (XV(p, r, c - st(k)) - XV(p, r, c)) if st(k) <= c else 0) for k in range(3))
assert all(blk(c) < 336 and lpos(c) < 729 and own(lpos(c)) == 1 and vi(blk(c), lpos(c)) == c for c in range(172032))
assert all(not own(l) == 1 or (vi(b, l) < 172032 and blk(vi(b, l)) == b and lpos(vi(b, l)) == l and all(l + sb(k) < 729 and (not cc(vi(b, l), k) + 1 < NK(k) or vi(b, l + sb(k)) == vi(b, l) + st(k)) for k in range(3))) for b in range(336) for l in range(729))
assert all(gi(p, b, s) < NY(p) and gpos(p, b, gi(p, b, s)) == s and all(flp(sd(p, b, s), e) < 729 and onf(flp(sd(p, b, s), e)) == 1 and vi(b, flp(sd(p, b, s), e)) == yc(p, gi(p, b, s), e) and yc(p, gi(p, b, s), e) < 172032 for e in range(64)) for p in range(2) for b in range(336) for s in range(nS(p, b)))
assert all(yb(p, i, 1) < yb(p, i, 0) and yb(p, i, 0) < 336 and all(not gpos(p, b, i) < nS(p, b) or (gi(p, b, gpos(p, b, i)) == i and (b == yb(p, i, 0) or b == yb(p, i, 1))) for b in range(336)) for p in range(2) for i in range(NY(p)))
assert all(psd(729, lambda i, j: lA(p, b, i, j) - bR(p, b, i, j)) for p in range(2) for b in range(336))
assert all(psd(NY(p), lambda i, j: gE(p, yb(p, i, 0), i, j) + gE(p, yb(p, i, 1), i, j) + sum(gZ(p, r, i) * gZ(p, r, j) for r in range(KN(p)))) for p in range(2))
assert all(psd(KN(p), lambda i, j: -sum(PH(p, i, c) * XV(p, j, c) for c in range(172032)) - (1 if i == j else 0)) for p in range(2))

def hM() -> Nat: ...
def hE(p: Nat) -> Real: ...
def hX(p: Nat, k: Nat) -> Real: ...
def hCo(i: Nat, p: Nat) -> Real: ...
def hUp() -> Real: ...
def ov(p: Nat, q: Nat, k: Nat) -> Real:
    return qm_overlap(hE(p), hX(p, k), 0, hE(q), hX(q, k), 0)
@table(hM(), hM())
def hS(p: Nat, q: Nat) -> Real:
    return prod(ov(p, q, k) for k in range(3))
@table(hM(), hM())
def hK(p: Nat, q: Nat) -> Real:
    return prod(qm_product(hE(p), hX(p, k), 0, hE(q), hX(q, k), 0, 0) for k in range(3))
@table(hM(), hM(), 3)
def hP(p: Nat, q: Nat, k: Nat) -> Real:
    return (hE(p) * hX(p, k) + hE(q) * hX(q, k)) / (hE(p) + hE(q))
def hV(p: Nat, q: Nat, a: Nat) -> Real:
    return 2 * pi / (hE(p) + hE(q)) * (hK(p, q) * boys(0, (hE(p) + hE(q)) * sum((hP(p, q, k) - nX(a, k)) ** 2 for k in range(3))))
def hT(p: Nat, q: Nat) -> Real:
    return sum(prod(qm_slopes(hE(p), hX(p, j), 0, hE(q), hX(q, j), 0) if j == k else ov(p, q, j) for j in range(3)) / 2 for k in range(3))
def hG(p: Nat, q: Nat, r: Nat, s: Nat) -> Real:
    a = hE(p) + hE(q)
    b = hE(r) + hE(s)
    return 2 * pi ** 2 * sqrt(pi / (a + b)) / (a * b) * (hK(p, q) * hK(r, s) * boys(0, a * b / (a + b) * sum((hP(p, q, k) - hP(r, s, k)) ** 2 for k in range(3))))
@table(7, 7)
def hW(i: Nat, j: Nat) -> Real:
    return sum(hCo(j, p) * sum(hS(p, q) * hCo(i, q) for q in range(hM())) for p in range(hM())) - sum(hW(k, j) * hW(k, i) / hW(k, k) for k in range(i))
@table(7, hM())
def hU(i: Nat, p: Nat) -> Real:
    return (hCo(i, p) - sum(hW(k, i) / sqrt(hW(k, k)) * hU(k, p) for k in range(i))) / sqrt(hW(i, i))
@table(hM(), hM())
def hD(p: Nat, q: Nat) -> Real:
    return sum(hU(i, p) * hU(i, q) for i in range(7))
assert all(0 < hE(p) for p in range(hM()))
assert all(0 < hW(i, i) for i in range(7))
assert sum((hD(p, q) + hD(p, q)) * (hT(p, q) - sum(nZ(a) * hV(p, q, a) for a in range(5))) for p in range(hM()) for q in range(hM())) + sum(((hD(p, q) + hD(p, q)) * (hD(r, s) + hD(r, s)) - hD(p, s) * hD(q, r) - hD(p, s) * hD(q, r)) * hG(p, q, r, s) for p in range(hM()) for q in range(hM()) for r in range(hM()) for s in range(hM())) / 2 <= hUp()

def aM(c: Nat) -> Real:
    return sum(1 / sN(cn(c, i, j, k)) for i in range(2) for j in range(2) for k in range(2)) / 8
assert show(2 * sum((PH(p, r, c) / cvol(c)) ** 2 * (cvol(c) * aM(c)) for p in range(2) for r in range(KN(p)) for c in range(172032)) + lam * hUp()) < show(14 * MU())

assert II() <= 1.01562
```

The certificate's arrays, by value or by size: TI: 3 × 97; AN: 182457; LN = 9830; rN = 229; rC: 229 × 4; rW: 64 × 230; VN: 182457; HN: 182457 × 3; DN: 182457 × 3; EP: 182457; GA: 172032 × 3; hM = 49; hE: 49; hX: 49 × 3; hCo: 7 × 49; hUp = -79.69030101331461; II = 1.01561; MU = 0.08581788788792477; r0 = [0.0121753850041796, 0.030149626863362672, 0.0042426406871192935, 0.041485901219570985, 0.041485901219570985]; th = [0.08, 0.06, 0.08, 0.06, 0.06]; LA: 172032; KA: 172032; KN = [5, 1]; XV: 2 × 5 × 172032; vi: 336 × 729; own: 729; onf: 729; blk: 172032; lpos: 172032; flp: 6 × 64; NY = [3600, 2400]; nS: 2 × 336; gi: 2 × 336 × 60; sd: 2 × 336 × 60; gpos: 2 × 336 × 3600; yb: 2 × 3600 × 3; yP: 2 × 3600 × 64; bW: 2 × 336 × 60 × 60; gZ: 2 × 5 × 3600.

The calls to `show` printed:

```text
[1.201450430430946791915403 +/- 8.24e-26]
[1.201122233377804586311466 +/- 2.30e-12]
```

## Proof

Comments that start with `-->` or `/->` are Lean's own output: what is new in the first goal and its hypotheses before the next tactic, apart from very long entries. In them, … is a subterm that hasn't changed since that goal or hypothesis was last shown.

```lean
-- Left out here: 1216 repetitive declarations (Config, unit, unitOf, …, orbitals_of_gramSchmidt).
section
lemma nuc_eq : nuclei = QM.nucleiOf 5 Numerics.nZ Numerics.nX := rfl
end

-- Module Grid
def Grid.Facts : Prop :=
  (∀ «k» : ℕ, «k» < (3 : ℕ) → (∀ «i» : ℕ, «i» < (Numerics.«NK» «k») → ((Numerics.«TI» «k» «i») < (Numerics.«TI» «k» («i» + (1 : ℕ)))))) ∧
  (((Numerics.«TI» (0 : ℕ) (0 : ℕ)) = (0 : ℕ)) ∧ (((Numerics.«TI» (1 : ℕ) (0 : ℕ)) = (0 : ℕ)) ∧ (((Numerics.«TI» (2 : ℕ) (0 : ℕ)) = (70000 : ℕ)) ∧ (∀ «k» : ℕ, «k» < (3 : ℕ) → ((Numerics.«TI» «k» (Numerics.«NK» «k»)) = (140000 : ℕ)))))) ∧
  (∀ «n» : ℕ, «n» < (182457 : ℕ) → (((Numerics.«LN») ≤ (Numerics.«AN» «n»)) ∧ (((Numerics.«AN» «n») ≤ (6553600 : ℕ)) ∧ (((Numerics.«bd» «n») = (0 : ℕ)) ∨ ((Numerics.«AN» «n») = (Numerics.«AN» (0 : ℕ))))))) ∧
  (((0 : ℝ) < Numerics.«lam») ∧ (Numerics.«lam» ≤ (1 : ℝ))) ∧
  True
section

end

-- Module Pair
def Pair.Facts : Prop :=
  (∀ «c» : ℕ, «c» < (172032 : ℕ) → (∀ «i» : ℕ, «i» < (2 : ℕ) → (∀ «j» : ℕ, «j» < (2 : ℕ) → (∀ «k» : ℕ, «k» < (2 : ℕ) → ((((0.55 : ℝ) * (∑ «l» ∈ Finset.range (3 : ℕ), ((Numerics.«ch» «c» «l») ^ (2 : ℕ)))) ≤ ((Nat.cast (Numerics.«EP» (Numerics.«cn» «c» «i» «j» «k»)) : ℝ) / … (the rest restates the numerics in Lean)
section

end

-- Module Tri
section
noncomputable section
namespace EA
open QM Finset
abbrev V3 := Fin 3 → ℝ
abbrev F3 := ℕ → ℕ → ℕ → ℝ
def lp (t a b : ℝ) := a + t*(b-a)
def tri (t : V3) (f : F3) : ℝ := lp (t 0)
  (lp (t 1) (lp (t 2) (f 0 0 0) (f 0 0 1)) (lp (t 2) (f 0 1 0) (f 0 1 1)))
  (lp (t 1) (lp (t 2) (f 1 0 0) (f 1 0 1)) (lp (t 2) (f 1 1 0) (f 1 1 1)))
def Un (t : V3) := ∀ k, 0 ≤ t k ∧ t k ≤ 1
abbrev Co (p : ℕ → ℕ → ℕ → Prop) := ∀ i < 2, ∀ j < 2, ∀ k < 2, p i j k
lemma lp_mono {t a b c d} (h : 0 ≤ t ∧ t ≤ 1) (p : a ≤ c) (q : b ≤ d) : lp t a b ≤ lp t c d := by unfold lp; /-> ⊢ a + t * (b - a) ≤ c + t * (d - c) -/ nlinarith [h.1, h.2]
lemma lp_pos {t a b} (h : 0 ≤ t ∧ t ≤ 1) (p : 0 < a) (q : 0 < b) : 0 < lp t a b :=
  lt_of_lt_of_le (by simp [lp, p, q]) (lp_mono h (min_le_left a b) (min_le_right a b))
variable {t : V3} {f g : F3}
lemma tri_mono (h : Un t) (p : Co fun i j k => f i j k ≤ g i j k) : tri t f ≤ tri t g := by
  apply lp_mono (h _) <;> apply lp_mono (h _) <;> apply lp_mono (h _) <;> apply p <;> omega
lemma tri_pos (h : Un t) (p : Co fun i j k => 0 < f i j k) : 0 < tri t f := by
  apply lp_pos (h _) <;> apply lp_pos (h _) <;> apply lp_pos (h _) <;> apply p <;> omega
lemma tri_c (c) : tri t (fun _ _ _ => c) = c := by simp [tri, lp]
lemma tri_add : tri t (fun i j k => f i j k + g i j k) = tri t f + tri t g := by simp only [tri, lp]; ring
lemma tri_sub : tri t (fun i j k => f i j k - g i j k) = tri t f - tri t g := by simp only [tri, lp]; ring
lemma tri_mul (c) : tri t (fun i j k => c * f i j k) = c * tri t f := by simp only [tri, lp]; ring
lemma tri_mulr (c) : tri t (fun i j k => f i j k * c) = tri t f * c := by simp only [tri, lp]; ring
lemma tri_div (c) : tri t (fun i j k => f i j k / c) = tri t f / c := by simp only [tri, lp]; ring
lemma tri_sum (n) (f : ℕ → F3) : tri t (fun i j k => ∑ r ∈ range n, f r i j k) = ∑ r ∈ range n, tri t (f r) := by
  induction n with
  --> ⊢ (tri t fun i j k => ∑ r ∈ range 0, f r i j k) = ∑ r ∈ range 0, tri t (f r)
  | zero => simp [tri_c]
  --> ih : (tri t fun i j k => ∑ r ∈ range n, f r i j k) = ∑ r ∈ range n, tri t (f r)
  --> ⊢ (tri t fun i j k => ∑ r ∈ range (n + 1), f r i j k) = ∑ r ∈ range (n + 1), tri t (f r)
  | succ n ih => simp only [sum_range_succ, tri_add, ih]
lemma tri_cs (h : Un t) (p : Co fun i j k => 0 < g i j k) (f) : tri t f^2/tri t g ≤ tri t fun i j k => f i j k^2/g i j k := by
  have q := tri_pos h p
  --> q : 0 < tri t g
  have k (c : ℝ) : tri t (fun i j k => 2*c*f i j k - c^2*g i j k) ≤ tri t fun i j k => f i j k^2/g i j k :=
    tri_mono h fun i a j b k d => (le_div_iff₀ (p i a j b k d)).2 (by linarith [sq_nonneg (f i j k-c*g i j k)])
  refine le_trans (le_of_eq ?_) (k (tri t f/tri t g))
  --> ⊢ tri t f ^ 2 / tri t g = tri t fun i j k => 2 * (tri t f / tri t g) * f i j k - (tri t f / tri t g) ^ 2 * g i j k
  rw [tri_sub, tri_mul, tri_mul]; field_simp; /-> ⊢ tri t f ^ 2 = tri t f ^ 2 * (2 - 1) -/ ring
lemma tri_sq (h : Un t) (f) : tri t f^2 ≤ tri t fun i j k => f i j k^2 := by
  simpa [tri_c] using tri_cs (g := fun _ _ _ => 1) h (by simp [Co]) f
lemma tri_inv (h : Un t) (p : Co fun i j k => 0 < g i j k) : 1/tri t g ≤ tri t fun i j k => 1/g i j k := by
  simpa [tri_c] using tri_cs h p fun _ _ _ => 1
def Pt (l h t : V3) : Space := .toLp 2 fun k => l k + h k * t k
@[simp] lemma Pt_ap (l h t k) : Pt l h t k = l k + h k * t k := rfl
@[fun_prop] lemma Pt_c (l h) : Continuous (Pt l h) := by unfold Pt; fun_prop
lemma nsq (x y : Space) : ‖x-y‖^2 = (x 0-y 0)^2+(x 1-y 1)^2+(x 2-y 2)^2 := by
  simp [EuclideanSpace.norm_sq_eq, Fin.sum_univ_three]
def cube : Set V3 := Set.univ.pi fun _ => Set.Ico 0 1
def mu : Measure V3 := volume.restrict cube
lemma mu_pi : mu = Measure.pi fun _ => volume.restrict (Set.Ico (0:ℝ) 1) := Measure.restrict_pi_pi _ _
lemma mu_ae : ∀ᵐ t ∂mu, ∀ k, 0 < t k ∧ t k < 1 := by
  rw [mu_pi, ← Measure.restrict_congr_set Ioo_ae_eq_Ico, ← Measure.restrict_pi_pi]
  --> ⊢ ∀ᵐ (t : V3) ∂(Measure.pi fun x => volume).restrict (Set.univ.pi fun i => Set.Ioo 0 1), ∀ (k : Fin 3), 0 < t k ∧ t k < 1
  filter_upwards [ae_restrict_mem (MeasurableSet.univ_pi fun _ => measurableSet_Ioo)] with t h k using h k trivial
lemma mu_int {f : V3 → ℝ} (h : Continuous f) : Integrable f mu :=
  (h.integrableOn_Icc (a := 0) (b := 1)).mono_set fun _ h => ⟨fun k => (h k trivial).1, fun k => (h k trivial).2.le⟩
instance : IsProbabilityMeasure mu := ⟨by simp [mu, cube, Real.volume_pi_Ico]⟩
macro "ci" : tactic => `(tactic| exact mu_int (by fun_prop))
lemma mu_mono {f g : V3 → ℝ} (a : Continuous f) (b : Continuous g) (h : ∀ t, Un t → f t ≤ g t) : ∫ t, f t ∂mu ≤ ∫ t, g t ∂mu :=
  integral_mono_ae (mu_int a) (mu_int b) (mu_ae.mono fun t p => h t fun k => ⟨(p k).1.le, (p k).2.le⟩)
def bx (l h : V3) := cuboid l fun k => l k + h k
lemma bx_m (l h) : MeasurableSet (bx l h) := measurableSet_cuboid
lemma Pt_mem {l h t : V3} (p : ∀ k, 0 < h k) : Pt l h t ∈ bx l h ↔ t ∈ cube := by
  simp [bx, cuboid, cube, p]
lemma bx_ex {l h : V3} (p : ∀ k, 0 < h k) {x} (m : x ∈ bx l h) : ∃ t, Un t ∧ x = Pt l h t :=
  ⟨fun k => (x k-l k)/h k, fun k => ⟨div_nonneg (sub_nonneg.2 (m k).1) (p k).le, (div_le_one (p k)).2 (by linarith [(m k).2])⟩,
    by ext k; have := p k; simp; field_simp; /-> k : Fin 3;  this : 0 < h k  ⊢ x.ofLp k = l k + (x.ofLp k - l k) -/ ring⟩
lemma cov {l h : V3} (p : ∀ k, 0 < h k) (f : Space → ℝ) : ∫ x in bx l h, f x = h 0*h 1*h 2 * ∫ t, f (Pt l h t) ∂mu := by
  have k (g : V3 → ℝ) : ∫ x, g x = h 0*h 1*h 2 * ∫ t : V3, g fun k => l k+h k*t k := by
    have d : (Matrix.diagonal h).det = h 0*h 1*h 2 := by simp [Fin.prod_univ_three]
    have q := mul_pos (mul_pos (p 0) (p 1)) (p 2)
    --> q : 0 < h 0 * h 1 * h 2
    have e := Real.smul_map_diagonal_volume_pi (d ▸ q.ne')
    --> e : ENNReal.ofReal |(Matrix.diagonal h).det| • Measure.map (⇑(Matrix.toLin' (Matrix.diagonal h))) volume = volume
    let E := MeasurableEquiv.piCongrRight fun k => MeasurableEquiv.mulLeft₀ (h k) (p k).ne'
    have : ⇑(Matrix.toLin' (Matrix.diagonal h)) = E := by funext x k; simp [Matrix.mulVec_diagonal]; /-> x : Fin 3 → ℝ;  k : Fin 3  ⊢ h k * x k = E x k -/ rfl
    rw [← integral_add_left_eq_self g l]
    --> ⊢ ∫ (x : V3), g (l + x) ∂volume = h 0 * h 1 * h 2 * ∫ (t : V3), g fun k => l k + h k * t k
    conv_lhs => rw [← e, this, integral_smul_measure, integral_map_equiv, d, abs_of_pos q, ENNReal.toReal_ofReal q.le]
    --> ⊢ (h 0 * h 1 * h 2) • ∫ (x : Fin 3 → ℝ), g (l + E x) = h 0 * h 1 * h 2 * ∫ (t : V3), g fun k => l k + h k * t k
    rfl
  rw [← integral_indicator (bx_m _ _), ← (PiLp.volume_preserving_toLp (Fin 3)).integral_comp (MeasurableEquiv.toLp 2 _).measurableEmbedding, k,
    mu, ← integral_indicator (s := cube) (MeasurableSet.univ_pi fun _ => measurableSet_Ico)]
  --> ⊢ h 0 * h 1 * h 2 * ∫ (t : V3), (bx l h).indicator f (WithLp.toLp 2 fun k => l k + h k * t k) = h 0 * h 1 * h 2 * ∫ (x : V3), cube.indicator (fun t => f (Pt l h t)) x ∂volume
  congr 2; funext t
  --> t : V3
  --> ⊢ (bx l h).indicator f (WithLp.toLp 2 fun k => l k + h k * t k) = cube.indicator (fun t => f (Pt l h t)) t
  classical exact if_congr (Pt_mem p) rfl rfl
lemma bx_int {f : Space → ℝ} {l h : V3} (p : ∀ k, 0 < h k) (c : Continuous f) : IntegrableOn f (bx l h) :=
  (c.continuousOn.integrableOn_compact ((isCompact_Icc (a := (0:V3)) (b := 1)).image (Pt_c l h))).mono_set fun _ m => by
    --> ⊢ x✝ ∈ Pt l h '' Set.Icc 0 1
    obtain ⟨t, a, b⟩ := bx_ex p m
    --> t : V3;  a : Un t;  b : x✝ = Pt l h t
    exact ⟨t, ⟨fun k => (a k).1, fun k => (a k).2⟩, b.symm⟩
lemma cov1 (f : Space → ℝ) : ∫ x in cuboid (fun _ => 0) (fun _ => 1), f x = ∫ t, f (.toLp 2 t) ∂mu := by
  simpa [bx, Pt] using cov (l := fun _ => 0) (h := fun _ => 1) (by simp) f
lemma ico (f : ℝ → ℝ) : ∫ x in Set.Ico 0 1, f x = ∫ x in (0:ℝ)..1, f x := by
  rw [intervalIntegral.integral_of_le zero_le_one, integral_Ico_eq_integral_Ioc]
lemma mu_prod (f : Fin 3 → ℝ → ℝ) : ∫ t, ∏ k, f k (t k) ∂mu = ∏ k, ∫ x in (0:ℝ)..1, f k x := by
  rw [mu_pi, integral_fintype_prod_eq_prod]; /-> ⊢ ∏ i, ∫ (x : ℝ) in Set.Ico 0 1, f i x = ∏ k, ∫ (x : ℝ) in 0..1, f k x -/ simp only [ico]
@[fun_prop] lemma tri_cont (f) : Continuous fun t => tri t f := by unfold tri lp; /-> ⊢ Continuous fun t => f 0 0 0 + t 2 * (f 0 0 1 - f 0 0 0) + t 1 * (f 0 1 0 + t 2 * (f 0 1 1 - f 0 1 0) - (f 0 0 0 + t 2 * (f 0 0 1 - f 0 0 0))) + t 0 * (f 1 0 0 + t 2 * (f 1 0 1 - f 1 0 0) + t 1 * (f 1 1 0 + t 2 * (f 1 1 1 - f 1 1 0) - (f 1 0 0 + t 2 * (f 1 0 1 - f 1 0 0))) - (f 0 0 0 + t 2 * (f 0 0 1 - f 0 0 0) + t 1 * (f 0 1 0 + t 2 * (f 0 1 1 - f 0 1 0) - (f 0 0 0 + t 2 * (f 0 0 1 - f 0 0 0))))) -/ fun_prop
def S8 (f : F3) := ∑ i ∈ range 2, ∑ j ∈ range 2, ∑ k ∈ range 2, f i j k
lemma mu_tri (f) : ∫ t, tri t f ∂mu = S8 f/8 := by
  let w (i : ℕ) (x : ℝ) := (1-i)+(2*i-1)*x
  have a (i) : ∫ x in (0:ℝ)..1, w i x = 1/2 := by
    simp only [w]; rw [intervalIntegral.integral_add (by simp) (Continuous.intervalIntegrable (by fun_prop) _ _), intervalIntegral.integral_const_mul]; simp; /-> ⊢ 1 - ↑i + (2 * ↑i - 1) * 2⁻¹ = 2⁻¹ -/ ring
  have c (i j k) : ∫ t, w i (t 0)*w j (t 1)*w k (t 2) ∂mu = 1/8 := by
    have := mu_prod ![w i, w j, w k]
    --> this : ∫ (t : V3), ∏ k_1, ![w i, w j, w k] k_1 (t k_1) ∂mu = ∏ k_1, ∫ (x : ℝ) in 0..1, ![w i, w j, w k] k_1 x
    simp [Fin.prod_univ_three, a] at this; rw [this]; /-> this : ∫ (t : V3), w i (t 0) * w j (t 1) * w k (t 2) ∂mu = 2⁻¹ * 2⁻¹ * 2⁻¹  ⊢ 2⁻¹ * 2⁻¹ * 2⁻¹ = 1 / 8 -/ norm_num
  have e (t) : tri t f = S8 fun i j k => f i j k*(w i (t 0)*w j (t 1)*w k (t 2)) := by simp [S8, sum_range_succ, tri, lp, w]; ring
  have : ∀ i, Continuous (w i) := fun i => by fun_prop
  clear_value w
  simp (disch := intros; ci) only [e, S8, integral_finsetSum, integral_const_mul, c, ← sum_mul]; /-> ⊢ (∑ i ∈ range 2, ∑ i_1 ∈ range 2, ∑ i_2 ∈ range 2, f i i_1 i_2) * (1 / 8) = (∑ i ∈ range 2, ∑ j ∈ range 2, ∑ k ∈ range 2, f i j k) / 8 -/ ring
lemma mu_sub {f : V3 → ℝ} (c : Continuous f) : ∫ t, f t ∂mu = (∑ i ∈ range 4, ∑ j ∈ range 4, ∑ k ∈ range 4,
    ∫ t, f ![(i+t 0)/4, (j+t 1)/4, (k+t 2)/4] ∂mu)/64 := by
  have I := bx_int (l := fun _ => 0) (h := fun _ => 1) (f := fun x => f x.ofLp) (by simp) (by fun_prop)
  --> I : IntegrableOn (fun x => f x.ofLp) (bx (fun x => 0) fun x => 1) volume
  have e := integral_cuboid_grid (fun _ i => i/4) (fun _ => 4) (by intros; gcongr; omega) (I.integrable_indicator (bx_m _ _))
  --> e : ∫ (x : Space) in cuboid (fun k => ↑0 / 4) fun k => ↑4 / 4, (bx (fun x => 0) fun x => 1).indicator (fun x => f x.ofLp) x = ∑ m ∈ Fintype.piFinset fun k => range 4, ∫ (x : Space) in cuboid (fun k => ↑(m k) / 4) fun k => ↑(m k + 1) / 4, (bx (fun x => 0) fun x => 1).indicator (fun x => f x.ofLp) x
  rw [setIntegral_indicator (bx_m _ _)] at e
  --> e : ∫ (x : Space) in (cuboid (fun k => ↑0 / 4) fun k => ↑4 / 4) ∩ bx (fun x => 0) fun x => 1, f x.ofLp ∂volume = …
  simp only [bx, Nat.cast_zero, zero_div, zero_add, show ((4:ℕ):ℝ)/4 = 1 by norm_num, Set.inter_self, cov1] at e
  --> e : ∫ (t : V3), f t ∂mu = ∑ x ∈ Fintype.piFinset fun k => range 4, ∫ (x : Space) in cuboid (fun k => ↑(x k) / 4) fun k => ↑(x k + 1) / 4, (cuboid (fun x => 0) fun k => 1).indicator (fun x => f x.ofLp) x
  rw [e]; simp only [sum_div, ← sum_product']
  --> ⊢ ∑ x ∈ Fintype.piFinset fun k => range 4, ∫ (x : Space) in cuboid (fun k => ↑(x k) / 4) fun k => ↑(x k + 1) / 4, (cuboid (fun x => 0) fun k => 1).indicator (fun x => f x.ofLp) x = ∑ i ∈ range 4 ×ˢ range 4 ×ˢ range 4, (∫ (t : V3), f ![(↑i.1 + t 0) / 4, (↑i.2.1 + t 1) / 4, (↑i.2.2 + t 2) / 4] ∂mu) / 64
  refine sum_nbij' (fun m => (m 0, m 1, m 2)) (fun p => ![p.1, p.2.1, p.2.2]) (by simp +contextual) (by simp +contextual [Fin.forall_fin_succ])
    (fun m _ => by funext k; fin_cases k <;> rfl) (by simp) fun m hm => ?_
  --> m : Fin 3 → ℕ;  hm : m ∈ Fintype.piFinset fun k => range 4
  --> ⊢ ∫ (x : Space) in cuboid (fun k => ↑(m k) / 4) fun k => ↑(m k + 1) / 4, … = (∫ (t : V3), f ![(↑(m 0, m 1, m 2).1 + t 0) / 4, (↑(m 0, m 1, m 2).2.1 + t 1) / 4, (↑(m 0, m 1, m 2).2.2 + t 2) / 4] ∂mu) / 64
  rw [setIntegral_indicator measurableSet_cuboid, Set.inter_eq_left.2]
  --> ⊢ ∫ (x : Space) in …, f x.ofLp ∂volume = …
  · push_cast; simp only [add_div]
    --> ⊢ ∫ (x : Space) in cuboid (fun k => ↑(m k) / 4) fun k => ↑(m k) / 4 + 1 / 4, f x.ofLp ∂volume = (∫ (t : V3), f ![↑(m 0) / 4 + t 0 / 4, ↑(m 1) / 4 + t 1 / 4, ↑(m 2) / 4 + t 2 / 4] ∂mu) / 64
    rw [← bx, cov (by simp), div_eq_inv_mul _ (64:ℝ)]; congr 1; /-> ⊢ 1 / 4 * (1 / 4) * (1 / 4) = 64⁻¹ -/ norm_num
    --> ⊢ ∫ (t : V3), f (Pt (fun k => ↑(m k) / 4) (fun k => 1 / 4) t).ofLp ∂mu = ∫ (t : V3), … ∂mu
    congr 1; funext t; congr 1; funext k; /-> t : V3;  k : Fin 3  ⊢ (Pt (fun k => ↑(m k) / 4) (fun k => 1 / 4) t).ofLp k = ![↑(m 0) / 4 + t 0 / 4, ↑(m 1) / 4 + t 1 / 4, ↑(m 2) / 4 + t 2 / 4] k -/ fin_cases k <;> simp <;> ring
  --> ⊢ (cuboid (fun k => ↑(m k) / 4) fun k => ↑(m k + 1) / 4) ⊆ cuboid (fun x => 0) fun k => 1
  · intro x h k
    --> x : Space;  h : x ∈ cuboid (fun k => ↑(m k) / 4) fun k => ↑(m k + 1) / 4;  k : Fin 3
    --> ⊢ x.ofLp k ∈ Set.Ico ((fun x => 0) k) ((fun k => 1) k)
    have : ((m k+1:ℕ):ℝ) ≤ 4 := by exact_mod_cast mem_range.1 (Fintype.mem_piFinset.1 hm k)
    exact ⟨le_trans (by positivity) (h k).1, by linarith [(h k).2]⟩
lemma mu_line {f : V3 → ℝ} (c : Continuous f) (k : Fin 3) (h : ∀ t, ∫ x in (0:ℝ)..1, f (Function.update t k x) = 0) : ∫ t, f t ∂mu = 0 := by
  have m := (measurePreserving_piFinSuccAbove (fun _ : Fin 3 => volume.restrict (Set.Ico (0:ℝ) 1)) k).symm
  --> m : MeasurePreserving (⇑(MeasurableEquiv.piFinSuccAbove (fun x => ℝ) k).symm) ((volume.restrict (Set.Ico 0 1)).prod (Measure.pi fun j => volume.restrict (Set.Ico 0 1))) (Measure.pi fun x => volume.restrict (Set.Ico 0 1))
  rw [← mu_pi] at m
  --> m : MeasurePreserving … … mu
  rw [← m.integral_comp', integral_prod_symm _ (by exact m.integrable_comp_of_integrable (mu_int c))]
  --> ⊢ (∫ (y : Fin 2 → ℝ), ∫ (x : ℝ) in Set.Ico 0 1, f ((MeasurableEquiv.piFinSuccAbove (fun x => ℝ) k).symm (x, y)) ∂Measure.pi fun j => volume.restrict (Set.Ico 0 1)) = 0
  refine integral_eq_zero_of_ae (.of_forall fun y => ?_)
  --> y : Fin 2 → ℝ
  --> ⊢ (fun y => ∫ (x : ℝ) in Set.Ico 0 1, f ((MeasurableEquiv.piFinSuccAbove (fun x => ℝ) k).symm (x, y))) y = 0 y
  simpa [ico, Fin.insertNthEquiv] using h (k.insertNth 0 y)
lemma mu_ftc {f g : V3 → ℝ} (cf : Continuous f) (cg : Continuous g) (k : Fin 3)
    (h : ∀ t x, HasDerivAt (fun x => f (Function.update t k x)) (g (Function.update t k x)) x) (a b : ℝ) :
    ∫ t, (a+b*t k)*g t ∂mu = (a+b)*(∫ t, f (Function.update t k 1) ∂mu) - a*(∫ t, f (Function.update t k 0) ∂mu) - b*∫ t, f t ∂mu := by
  have := mu_line (f := fun t => b*f t+(a+b*t k)*g t - ((a+b)*f (Function.update t k 1) - a*f (Function.update t k 0))) (by fun_prop) k fun t => by
    --> t : Fin 3 → ℝ
    --> ⊢ ∫ (x : ℝ) in 0..1, b * f (Function.update t k x) + (a + b * Function.update t k x k) * g (Function.update t k x) - ((a + b) * f (Function.update (Function.update t k x) k 1) - a * f (Function.update (Function.update t k x) k 0)) = 0
    simp only [Function.update_idem, Function.update_self]
    --> ⊢ ∫ (x : ℝ) in 0..1, b * f (Function.update t k x) + (a + b * x) * g (Function.update t k x) - ((a + b) * f (Function.update t k 1) - a * f (Function.update t k 0)) = 0
    rw [intervalIntegral.integral_sub (Continuous.intervalIntegrable (by fun_prop) _ _) (by simp),
      intervalIntegral.integral_eq_sub_of_hasDerivAt (f := fun x => (a+b*x)*f (Function.update t k x))
        (fun x _ => by simpa using (((hasDerivAt_id x).const_mul b).const_add a).fun_mul (h t x)) (Continuous.intervalIntegrable (by fun_prop) _ _)]
    --> ⊢ (a + b * 1) * f (Function.update t k 1) - (a + b * 0) * f (Function.update t k 0) - ∫ (x : ℝ) in 0..1, (a + b) * f (Function.update t k 1) - a * f (Function.update t k 0) = 0
    simp
  --> this : ∫ (t : V3), b * f t + (a + b * t k) * g t - ((a + b) * f (Function.update t k 1) - a * f (Function.update t k 0)) ∂mu = 0
  simp (disch := ci) only [integral_add, integral_sub, integral_const_mul] at this; /-> this : b * ∫ (a : V3), f a ∂mu + ∫ (a_1 : V3), (a + b * a_1 k) * g a_1 ∂mu - ((a + b) * ∫ (a : V3), f (Function.update a k 1) ∂mu - a * ∫ (a : V3), f (Function.update a k 0) ∂mu) = 0 -/ linarith
lemma mu_t (k : Fin 3) : ∫ t, t k ∂mu = 1/2 := by
  have := mu_prod fun j x => if j = k then x else 1
  --> this : ∫ (t : V3), ∏ k_1, if k_1 = k then t k_1 else 1 ∂mu = ∏ k_1, ∫ (x : ℝ) in 0..1, if k_1 = k then x else 1
  fin_cases k <;> simpa [Fin.prod_univ_three] using this
lemma mu_face {f g : V3 → ℝ} (cf : Continuous f) (cg : Continuous g) (k : Fin 3)
    (h : ∀ t x, HasDerivAt (fun x => f (Function.update t k x)) (g (Function.update t k x)) x) :
    2*(((∫ t, f (Function.update t k 0) ∂mu) - ∫ t, f t ∂mu)^2+((∫ t, f (Function.update t k 1) ∂mu) - ∫ t, f t ∂mu)^2) ≤ ∫ t, g t^2 ∂mu := by
  have K (a b : ℝ) : ∫ t, (2*((a+(b-a)*t k)*g t) - (a^2+(b^2-a^2)*t k)) ∂mu ≤ ∫ t, g t^2 ∂mu :=
    mu_mono (by fun_prop) (by fun_prop) fun t u => by
      --> a b : ℝ;  t : V3;  u : Un t
      --> ⊢ 2 * ((a + (b - a) * t k) * g t) - (a ^ 2 + (b ^ 2 - a ^ 2) * t k) ≤ g t ^ 2
      linarith [mul_nonneg (u k).1 (sq_nonneg (g t-b)), mul_nonneg (sub_nonneg.2 (u k).2) (sq_nonneg (g t-a))]
  simp (disch := ci) only [integral_add, integral_sub, integral_const_mul, mu_ftc cf cg k h, mu_t, integral_const, probReal_univ, one_smul] at K
  --> K : ∀ (a b : ℝ), 2 * ((a + (b - a)) * ∫ (t : V3), f (Function.update t k 1) ∂mu - a * ∫ (t : V3), f (Function.update t k 0) ∂mu - (b - a) * ∫ (t : V3), f t ∂mu) - (a ^ 2 + (b ^ 2 - a ^ 2) * (1 / 2)) ≤ ∫ (t : V3), g t ^ 2 ∂mu
  linarith [K (-2*((∫ t, f (Function.update t k 0) ∂mu) - ∫ t, f t ∂mu)) (2*((∫ t, f (Function.update t k 1) ∂mu) - ∫ t, f t ∂mu))]
def av (l h : V3) (v : Space → ℝ) := ∫ t, v (Pt l h t) ∂mu
def fc (l h : V3) (v : Space → ℝ) (k : Fin 3) (x : ℝ) := ∫ t, v (Pt l h (Function.update t k x)) ∂mu
lemma pt_der {l h : V3} {v : Space → ℝ} (k t x) (d : DifferentiableAt ℝ v (Pt l h (Function.update t k x))) :
    HasDerivAt (fun x => v (Pt l h (Function.update t k x))) (h k * pd (unit k) v (Pt l h (Function.update t k x))) x := by
  have e (x) : Pt l h (Function.update t k x) = Pt l h (Function.update t k 0) + x • h k • unit k := by
    ext j; /-> j : Fin 3  ⊢ (Pt l h (Function.update t k x)).ofLp j = (Pt l h (Function.update t k 0) + x • h k • unit k).ofLp j -/ by_cases e : j = k <;> simp [unit, e, mul_comm]
  have : HasDerivAt (fun x => Pt l h (Function.update t k x)) (h k • unit k) x := by
    rw [funext e]; /-> ⊢ HasDerivAt (fun x => Pt l h (Function.update t k 0) + x • h k • unit k) (h k • unit k) x -/ simpa using ((hasDerivAt_id x).smul_const (h k • unit k))
  simpa [pd, Function.comp_def] using d.hasFDerivAt.comp_hasDerivAt x this
lemma face_le (l h : V3) {v} (T : Test v) (k) : 2*((fc l h v k 0-av l h v)^2+(fc l h v k 1-av l h v)^2) ≤ h k^2*av l h fun x => pd (unit k) v x^2 := by
  have := T.continuous
  --> this : Continuous v
  have := (T.pd (unit k)).continuous
  --> this : Continuous (pd (unit k) v)
  simpa only [mul_pow, integral_const_mul, av, fc] using mu_face (f := fun t => v (Pt l h t)) (g := fun t => h k*pd (unit k) v (Pt l h t))
    (by fun_prop) (by fun_prop) k fun t x => pt_der k t x (T.differentiable _)
lemma poinc (l : V3) {h : V3} (p : ∀ k, 0 < h k) {v} (T : Test v) :
    Real.pi^2*(av l h (fun x => v x^2) - av l h v^2) ≤ ∑ k, h k^2*av l h fun x => pd (unit k) v x^2 := by
  let H : Space ≃ₜ Space := {
    toFun := fun x => Pt l h x.ofLp, invFun := fun x => .toLp 2 fun k => (x k-l k)/h k
    left_inv := fun x => by ext k; /-> x : Space;  k : Fin 3  ⊢ ((fun x => WithLp.toLp 2 fun k => (x.ofLp k - l k) / h k) ((fun x => Pt l h x.ofLp) x)).ofLp k = x.ofLp k -/ simp [(p k).ne']
    right_inv := fun x => by ext k; have := p k; simp; field_simp; /-> x : Space;  k : Fin 3;  this : 0 < h k  ⊢ l k + (x.ofLp k - l k) = x.ofLp k -/ ring
    continuous_toFun := by fun_prop
    continuous_invFun := by fun_prop }
  have T' : Test fun x : Space => v (Pt l h x.ofLp) := ⟨T.smooth.comp (contDiff_euclidean.2 fun k => by simp only [Pt_ap]; fun_prop), T.compact.comp_homeomorph H⟩
  have e (k) (t : V3) : pd (unit k) (fun x : Space => v (Pt l h x.ofLp)) (.toLp 2 t) = h k*pd (unit k) v (Pt l h t) := by
    have a := pt_der (l := 0) (h := 1) k t (t k) (T'.differentiable _)
    --> a : HasDerivAt (fun x => v (Pt l h (Pt 0 1 (Function.update t k x)).ofLp)) (1 k * pd (unit k) (fun x => v (Pt l h x.ofLp)) (Pt 0 1 (Function.update t k (t k)))) (t k)
    have b := pt_der (l := l) (h := h) k t (t k) (T.differentiable _)
    --> b : HasDerivAt (fun x => v (Pt l h (Function.update t k x))) (h k * pd (unit k) v (Pt l h (Function.update t k (t k)))) (t k)
    have z (t) : Pt 0 1 t = .toLp 2 t := by simp [Pt]
    simp only [z] at a; /-> a : HasDerivAt (fun x => v (Pt l h (Function.update t k x))) (1 k * pd (unit k) (fun x => v (Pt l h x.ofLp)) (WithLp.toLp 2 (Function.update t k (t k)))) (t k) -/ simpa using a.unique b
  have K := (expands_cosine_box (a := fun _ => 0) (b := fun _ => 1) (by simp) T').le (E := Real.pi^2) {0} fun m hm => by
    --> m : Fin 3 → ℕ;  hm : m ∉ {0}  ⊢ Real.pi ^ 2 ≤ ∑ k, (↑(m k) * Real.pi / (1 - 0)) ^ 2
    obtain ⟨k, hk⟩ := Function.ne_iff.1 (mt mem_singleton.2 hm)
    --> k : Fin 3;  hk : m k ≠ 0 k
    refine le_trans ?_ (single_le_sum (fun _ _ => sq_nonneg _) (mem_univ k))
    --> ⊢ Real.pi ^ 2 ≤ (↑(m k) * Real.pi / (1 - 0)) ^ 2
    have : (1:ℝ) ≤ m k := by exact_mod_cast Nat.one_le_iff_ne_zero.2 hk
    gcongr; norm_num; /-> ⊢ Real.pi ≤ ↑(m k) * Real.pi -/ nlinarith [Real.pi_pos]
  --> K : (Real.pi ^ 2 * ∫ (x : Space) in cuboid (fun x => 0) fun x => 1, v (Pt l h x.ofLp) ^ 2) - ∑ m ∈ {0}, (Real.pi ^ 2 - ∑ k, (↑(m k) * Real.pi / (1 - 0)) ^ 2) * (∫ (x : Space) in cuboid (fun x => 0) fun x => 1, (∏ k, cosineMode 0 1 (m k) (x.ofLp k)) * v (Pt l h x.ofLp)) ^ 2 ≤ ∫ (x : Space) in cuboid (fun x => 0) fun x => 1, gradSq (fun x => v (Pt l h x.ofLp)) x
  have := fun k => (T.pd (unit k)).continuous
  --> this : ∀ (k : Fin 3), Continuous (pd (unit k) v)
  simp only [cov1, gradSq, e, mul_pow] at K
  --> K : Real.pi ^ 2 * ∫ (t : V3), v (Pt l h t) ^ 2 ∂mu - ∑ x ∈ {0}, (Real.pi ^ 2 - ∑ k, (↑(x k) * Real.pi / (1 - 0)) ^ 2) * (∫ (t : V3), (∏ x_1, cosineMode 0 1 (x x_1) (t x_1)) * v (Pt l h t) ∂mu) ^ 2 ≤ ∫ (t : V3), ∑ x, h x ^ 2 * pd (unit x) v (Pt l h t) ^ 2 ∂mu
  rw [integral_finsetSum _ fun k _ => mu_int (by have := this k; fun_prop)] at K
  --> K : … ≤ ∑ i, ∫ (a : V3), h i ^ 2 * pd (unit i) v (Pt l h a) ^ 2 ∂mu
  simp only [integral_const_mul] at K
  --> K : … ≤ ∑ x, h x ^ 2 * ∫ (a : V3), pd (unit x) v (Pt l h a) ^ 2 ∂mu
  simpa [cosineMode, av, mul_sub] using K
end EA
end
end

-- Module Geo
section
noncomputable section
namespace EA
open QM Finset Numerics Topology
def cL (c : ℕ) : V3 := fun k => clo c k
def cH (c : ℕ) : V3 := fun k => ch c k
def cell (c) := bx (cL c) (cH c)
def cP (c t) := Pt (cL c) (cH c) t
def cT (c : ℕ) (t : V3) (f : ℕ → ℝ) := tri t fun i j k => f (cn c i j k)
def sg (σ : ℝ) (x : Space) : Space := .toLp 2 fun k => if k = 2 then σ*x 2 else x k
def rf : Space ≃ₗᵢ[ℝ] Space := LinearIsometryEquiv.piLpCongrRight 2 fun k => if k = 2 then .neg ℝ else .refl ℝ ℝ
lemma rf_ap (x k) : rf x k = if k = 2 then -x 2 else x k := by fin_cases k <;> rfl
@[simp] lemma rf_rf (x) : rf (rf x) = x := by ext k; fin_cases k <;> simp [rf_ap]
lemma int_rf (f : Space → ℝ) : ∫ x, f (rf x) = ∫ x, f x := integral_comp rf f
lemma Int_rf {f : Space → ℝ} (h : Integrable f) : Integrable fun x => f (rf x) := rf.measurePreserving.integrable_comp_of_integrable h
lemma gs_rf (f : Space → ℝ) (x) : gradSq (fun y => f (rf y)) x = gradSq f (rf x) := by
  simpa using (similarity₁ rf 0 one_pos f).2.2 x
lemma test_rf {f : Space → ℝ} (h : Test f) : Test fun x => f (rf x) := by simpa using (similarity₁ rf 0 one_pos f).2.1 h
lemma ae_co (k : Fin 3) (a : ℝ) : ∀ᵐ x : Space, x k ≠ a :=
  (PiLp.volume_preserving_ofLp (Fin 3)).quasiMeasurePreserving.ae (Measure.ae_eval_ne (fun _ : Fin 3 => (volume : Measure ℝ)) k a)
def cl (x : ℝ) := max 0 (min 1 x)
def I1 (k : ℕ) (x : ℝ) (f : ℕ → ℝ) := f 0 + ∑ i ∈ range (NK k), (f (i+1)-f i)*cl ((x-TG k i)/(TG k (i+1)-TG k i))
def Ip (f : ℕ → ℝ) (x : Space) := I1 0 (x 0) fun i => I1 1 (x 1) fun j => I1 2 |x 2| fun k => f (nd i j k)
lemma Ip_rf (f x) : Ip f (rf x) = Ip f x := by simp [Ip, rf_ap]
lemma Ip_t (f) : Tempered (Ip f) := by
  have h (k) {u : Space → ℝ} {g : Space → ℕ → ℝ} (a : Tempered u) (b : ∀ i, Tempered (g · i)) : Tempered fun x => I1 k (u x) (g x) := by
    unfold I1 cl; /-> ⊢ Tempered fun x => g x 0 + ∑ i ∈ range (NK k), (g x (i + 1) - g x i) * max 0 (min 1 ((u x - TG k i) / (TG k (i + 1) - TG k i))) -/ fun_prop
  exact h _ (by fun_prop) fun _ => h _ (by fun_prop) fun _ => h _ (by fun_prop) fun _ => by fun_prop
lemma cc_lt {c} (h : c < 172032) (k : Fin 3) : cc c k < NK k := by fin_cases k <;> simp [cc, NK] <;> omega
lemma cc_ex (m : Fin 3 → ℕ) (h : ∀ k : Fin 3, m k < NK k) : ∃ c < 172032, ∀ k : Fin 3, cc c k = m k := by
  have a : m 0 < 96 := h 0
  have b : m 1 < 56 := h 1
  have c : m 2 < 32 := h 2
  exact ⟨m 0*1792+m 1*32+m 2, by omega, fun k => by fin_cases k <;> simp [cc] <;> omega⟩
lemma cn_ok {c} (h : c < 172032) : Co fun i j k => cn c i j k < 182457 ∧ nc (cn c i j k) 0 = cc c 0+i ∧ nc (cn c i j k) 1 = cc c 1+j ∧ nc (cn c i j k) 2 = cc c 2+k := by
  intro i _ j _ k _
  --> i : ℕ;  a✝² : i < 2;  j : ℕ;  a✝¹ : j < 2;  k : ℕ;  a✝ : k < 2
  --> ⊢ cn c i j k < 182457 ∧ nc (cn c i j k) 0 = cc c 0 + i ∧ nc (cn c i j k) 1 = cc c 1 + j ∧ nc (cn c i j k) 2 = cc c 2 + k
  have a : cc c 0 < 96 := cc_lt h 0
  have b : cc c 1 < 56 := cc_lt h 1
  have c : cc c 2 < 32 := cc_lt h 2
  --> ⊢ cn c✝ i j k < 182457 ∧ nc (cn c✝ i j k) 0 = cc c✝ 0 + i ∧ nc (cn c✝ i j k) 1 = cc c✝ 1 + j ∧ nc (cn c✝ i j k) 2 = cc c✝ 2 + k
  simp [cn, nd, nc]; /-> ⊢ (cc c✝ 0 + i) * 1881 + (cc c✝ 1 + j) * 33 + (cc c✝ 2 + k) < 182457 ∧ ((cc c✝ 0 + i) * 1881 + (cc c✝ 1 + j) * 33 + (cc c✝ 2 + k)) / 1881 = cc c✝ 0 + i ∧ ((cc c✝ 0 + i) * 1881 + (cc c✝ 1 + j) * 33 + (cc c✝ 2 + k)) / 33 % 57 = cc c✝ 1 + j ∧ ((cc c✝ 0 + i) * 1881 + (cc c✝ 1 + j) * 33 + (cc c✝ 2 + k)) % 33 = cc c✝ 2 + k -/ omega
def Out (x : Space) := ∃ k, 70 ≤ |x k|
variable (G : Grid.Facts) {c : ℕ}
include G
lemma T_lt (k : Fin 3) {i} (h : i < NK k) : TG k i < TG k (i+1) := by
  have := G.1 k k.2 i h; unfold TG; /-> this : TI (↑k) i < TI (↑k) (i + 1)  ⊢ ↑(TI (↑k) i) / 1000 - 70 < ↑(TI (↑k) (i + 1)) / 1000 - 70 -/ gcongr
lemma T_le (k : Fin 3) {i j} (h : i ≤ j) (p : j ≤ NK k) : TG k i ≤ TG k j := by
  induction j, h using Nat.le_induction with
  --> p : i ≤ NK ↑k  ⊢ TG (↑k) i ≤ TG (↑k) i
  | base => rfl
  --> n : ℕ;  hmn✝ : i ≤ n;  ih : n ≤ NK ↑k → TG (↑k) i ≤ TG (↑k) n;  p : n + 1 ≤ NK ↑k
  --> ⊢ TG (↑k) i ≤ TG (↑k) (n + 1)
  | succ n _ ih => exact (ih (by omega)).trans (T_lt G k p).le
lemma T_N (k : Fin 3) : TG k (NK k) = 70 := by rw [TG, G.2.1.2.2.2 k k.2]; /-> ⊢ ↑140000 / 1000 - 70 = 70 -/ norm_num
lemma T_0 : TG 0 0 = -70 ∧ TG 1 0 = -70 ∧ TG 2 0 = 0 := by
  obtain ⟨a,b,c,_⟩ := G.2.1; /-> a : TI 0 0 = 0;  b : TI 1 0 = 0;  c : TI 2 0 = 70000;  right✝ : ∀ k < 3, TI k (NK k) = 140000 -/ norm_num [TG, a, b, c]
lemma H_pos (h : c < 172032) (k) : 0 < cH c k := sub_pos.2 (T_lt G k (cc_lt h k))
lemma L2 (h : c < 172032) : 0 ≤ cL c 2 := (T_0 G).2.2 ▸ T_le G 2 (Nat.zero_le _) (cc_lt h 2).le
lemma I1_eq (k : Fin 3) {i t} (h : i < NK k) (u : 0 ≤ t ∧ t ≤ 1) (f) : I1 k (TG k i+(TG k (i+1)-TG k i)*t) f = lp t (f i) (f (i+1)) := by
  have p := sub_pos.2 (T_lt G k h)
  --> p : 0 < TG (↑k) (i + 1) - TG (↑k) i
  rw [I1, ← sum_subset (range_mono (Nat.succ_le_of_lt h)), sum_range_succ, sum_congr rfl (g := fun j => f (j+1)-f j), sum_range_sub]
  --> ⊢ f 0 + (f i - f 0 + (f (i + 1) - f i) * cl ((TG (↑k) i + (TG (↑k) (i + 1) - TG (↑k) i) * t - TG (↑k) i) / (TG (↑k) (i + 1) - TG (↑k) i))) = lp t (f i) (f (i + 1))
  · simp [p.ne', cl, u, lp]; /-> ⊢ f 0 + (f i - f 0 + (f (i + 1) - f i) * t) = f i + t * (f (i + 1) - f i) -/ ring
  --> ⊢ ∀ x ∈ range i, (f (x + 1) - f x) * cl ((TG (↑k) i + (TG (↑k) (i + 1) - TG (↑k) i) * t - TG (↑k) x) / (TG (↑k) (x + 1) - TG (↑k) x)) = f (x + 1) - f x
  · intro j hj; rw [mem_range] at hj
    --> j : ℕ;  hj : j < i
    --> ⊢ (f (j + 1) - f j) * cl ((… - TG (↑k) j) / (TG (↑k) (j + 1) - TG (↑k) j)) = f (j + 1) - f j
    rw [cl, min_eq_left]; /-> ⊢ (f (j + 1) - f j) * max 0 1 = f (j + 1) - f j -/ simp
    --> ⊢ 1 ≤ (TG (↑k) i + (TG (↑k) (i + 1) - TG (↑k) i) * t - TG (↑k) j) / (TG (↑k) (j + 1) - TG (↑k) j)
    rw [one_le_div (sub_pos.2 (T_lt G k (by omega)))]; /-> ⊢ TG (↑k) (j + 1) - TG (↑k) j ≤ TG (↑k) i + (TG (↑k) (i + 1) - TG (↑k) i) * t - TG (↑k) j -/ linarith [T_le G k (i := j+1) hj h.le, mul_nonneg p.le u.1]
  --> ⊢ ∀ x ∈ range (NK ↑k), x ∉ range i.succ → (f (x + 1) - f x) * cl ((TG (↑k) i + (TG (↑k) (i + 1) - TG (↑k) i) * t - TG (↑k) x) / (TG (↑k) (x + 1) - TG (↑k) x)) = 0
  · intro j a b; rw [mem_range] at a b
    --> j : ℕ;  a : j < NK ↑k;  b : ¬j < i.succ
    --> ⊢ (f (j + 1) - f j) * cl ((… - TG (↑k) j) / (TG (↑k) (j + 1) - TG (↑k) j)) = 0
    rw [cl, max_eq_left, mul_zero]
    --> ⊢ min 1 ((TG (↑k) i + (TG (↑k) (i + 1) - TG (↑k) i) * t - TG (↑k) j) / (TG (↑k) (j + 1) - TG (↑k) j)) ≤ 0
    refine min_le_of_right_le (div_nonpos_of_nonpos_of_nonneg ?_ (sub_pos.2 (T_lt G k a)).le)
    --> ⊢ TG (↑k) i + (TG (↑k) (i + 1) - TG (↑k) i) * t - TG (↑k) j ≤ 0
    nlinarith [T_le G k (i := i+1) (by omega) a.le, u.2]
lemma I1_lo (k : Fin 3) {x} (h : x ≤ TG k 0) (f) : I1 k x f = f 0 := by
  rw [I1, sum_eq_zero, add_zero]; intro j a; rw [mem_range] at a
  --> j : ℕ;  a : j < NK ↑k  ⊢ (f (j + 1) - f j) * cl ((x - TG (↑k) j) / (TG (↑k) (j + 1) - TG (↑k) j)) = 0
  rw [cl, max_eq_left, mul_zero]
  --> ⊢ min 1 ((x - TG (↑k) j) / (TG (↑k) (j + 1) - TG (↑k) j)) ≤ 0
  exact min_le_of_right_le (div_nonpos_of_nonpos_of_nonneg (by linarith [T_le G k j.zero_le a.le]) (sub_pos.2 (T_lt G k a)).le)
lemma I1_hi (k : Fin 3) {x} (h : 70 ≤ x) (f) : I1 k x f = f (NK k) := by
  rw [I1, sum_congr rfl (g := fun j => f (j+1)-f j), sum_range_sub]; /-> ⊢ f 0 + (f (NK ↑k) - f 0) = f (NK ↑k) -/ ring
  --> ⊢ ∀ x_1 ∈ range (NK ↑k), (f (x_1 + 1) - f x_1) * cl ((x - TG (↑k) x_1) / (TG (↑k) (x_1 + 1) - TG (↑k) x_1)) = f (x_1 + 1) - f x_1
  intro j a; rw [mem_range] at a
  --> j : ℕ;  a : j < NK ↑k
  --> ⊢ (f (j + 1) - f j) * cl ((x - TG (↑k) j) / (TG (↑k) (j + 1) - TG (↑k) j)) = f (j + 1) - f j
  rw [cl, min_eq_left]; simp
  --> ⊢ 1 ≤ (x - TG (↑k) j) / (TG (↑k) (j + 1) - TG (↑k) j)
  rw [one_le_div (sub_pos.2 (T_lt G k a))]; /-> ⊢ TG (↑k) (j + 1) - TG (↑k) j ≤ x - TG (↑k) j -/ linarith [T_le G k (i := j+1) a le_rfl, T_N G k]
lemma loc1 (k : Fin 3) {x} (a : TG k 0 ≤ x) (b : x < 70) : ∃ i < NK k, TG k i ≤ x ∧ x < TG k (i+1) := by
  rw [← T_N G k] at b
  --> b : x < TG (↑k) (NK ↑k)
  generalize NK k = n at *
  --> n : ℕ;  b : x < TG (↑k) n  ⊢ ∃ i < n, TG (↑k) i ≤ x ∧ x < TG (↑k) (i + 1)
  induction n with
  --> b : x < TG (↑k) 0  ⊢ ∃ i < 0, TG (↑k) i ≤ x ∧ x < TG (↑k) (i + 1)
  | zero => linarith
  | succ n ih =>
    --> ih : x < TG (↑k) n → ∃ i < n, TG (↑k) i ≤ x ∧ x < TG (↑k) (i + 1);  b : x < TG (↑k) (n + 1)
    --> ⊢ ∃ i < n + 1, TG (↑k) i ≤ x ∧ x < TG (↑k) (i + 1)
    rcases lt_or_ge x (TG k n) with h|h
    --> h : x < TG (↑k) n
    · obtain ⟨i, p, q⟩ := ih h; /-> i : ℕ;  p : i < n;  q : TG (↑k) i ≤ x ∧ x < TG (↑k) (i + 1) -/ exact ⟨i, by omega, q⟩
    --> h : TG (↑k) n ≤ x
    · exact ⟨n, by omega, h, b⟩
lemma I1_ex (k : Fin 3) (x) : ∃ i < NK k, ∃ t, (0 ≤ t ∧ t ≤ 1) ∧ ∀ f, I1 k x f = lp t (f i) (f (i+1)) := by
  have p : 0 < NK k := by fin_cases k <;> simp [NK]
  rcases le_total x (TG k 0) with a|a
  --> a : x ≤ TG (↑k) 0
  · exact ⟨0, p, 0, by simp, by simp [I1_lo G k a, lp]⟩
  --> a : TG (↑k) 0 ≤ x
  rcases le_or_gt 70 x with b|b
  --> b : 70 ≤ x
  · exact ⟨NK k-1, by omega, 1, by simp, by simp [I1_hi G k b, lp, Nat.sub_add_cancel p]⟩
  --> b : x < 70
  obtain ⟨i, h, a, b⟩ := loc1 G k a b
  --> i : ℕ;  h : i < NK ↑k;  a : TG (↑k) i ≤ x;  b : x < TG (↑k) (i + 1)
  have p := sub_pos.2 (T_lt G k h)
  --> p : 0 < TG (↑k) (i + 1) - TG (↑k) i
  have u := And.intro (div_nonneg (sub_nonneg.2 a) p.le) ((div_le_one p).2 (sub_le_sub_right b.le (TG k i)))
  --> u : 0 ≤ (x - TG (↑k) i) / (TG (↑k) (i + 1) - TG (↑k) i) ∧ (x - TG (↑k) i) / (TG (↑k) (i + 1) - TG (↑k) i) ≤ 1
  exact ⟨i, h, _, u, fun f => by rw [← I1_eq G k h u]; congr 1; field_simp; /-> f : ℕ → ℝ  ⊢ x = TG (↑k) i + (x - TG (↑k) i) -/ ring⟩
lemma Ip_ex (x) : ∃ c < 172032, ∃ t, Un t ∧ ∀ f, Ip f x = cT c t f := by
  choose m h t u e using fun k : Fin 3 => I1_ex G k (![x 0, x 1, |x 2|] k)
  --> m : Fin 3 → ℕ;  h : ∀ (k : Fin 3), m k < NK ↑k;  t : Fin 3 → ℝ;  u : ∀ (k : Fin 3), 0 ≤ t k ∧ t k ≤ 1
  --> e : ∀ (k : Fin 3) (f : ℕ → ℝ), I1 (↑k) (![x.ofLp 0, x.ofLp 1, |x.ofLp 2|] k) f = lp (t k) (f (m k)) (f (m k + 1))
  obtain ⟨c, a, b⟩ := cc_ex m h
  --> c : ℕ;  a : c < 172032;  b : ∀ (k : Fin 3), cc c ↑k = m k
  refine ⟨c, a, t, u, fun f => ?_⟩
  --> f : ℕ → ℝ
  simp only [← b] at e
  --> e : ∀ (k : Fin 3) (f : ℕ → ℝ), … = lp (t k) (f (cc c ↑k)) (f (cc c ↑k + 1))
  simp [Fin.forall_fin_succ] at e
  --> e : (∀ (f : ℕ → ℝ), I1 0 (x.ofLp 0) f = lp (t 0) (f (cc c 0)) (f (cc c 0 + 1))) ∧ (∀ (f : ℕ → ℝ), I1 1 (x.ofLp 1) f = lp (t 1) (f (cc c 1)) (f (cc c 1 + 1))) ∧ ∀ (f : ℕ → ℝ), I1 2 |x.ofLp 2| f = lp (t 2) (f (cc c 2)) (f (cc c 2 + 1))
  simp only [Ip, e.1, e.2.1, e.2.2]; rfl
lemma Ip_cell (h : c < 172032) {t} (u : Un t) (f) : Ip f (cP c t) = cT c t f := by
  have e (k : Fin 3) (f) : I1 k (cP c t k) f = _ := I1_eq G k (cc_lt h k) (u k) f
  --> e : ∀ (k : Fin 3) (f : ℕ → ℝ), I1 (↑k) ((cP c t).ofLp k) f = lp (t k) (f (cc c ↑k)) (f (cc c ↑k + 1))
  have z : 0 ≤ cP c t 2 := add_nonneg (L2 G h) (mul_nonneg (H_pos G h 2).le (u 2).1)
  simp [Fin.forall_fin_succ] at e
  --> e : (∀ (f : ℕ → ℝ), I1 0 ((cP c t).ofLp 0) f = lp (t 0) (f (cc c 0)) (f (cc c 0 + 1))) ∧ (∀ (f : ℕ → ℝ), I1 1 ((cP c t).ofLp 1) f = lp (t 1) (f (cc c 1)) (f (cc c 1 + 1))) ∧ ∀ (f : ℕ → ℝ), I1 2 ((cP c t).ofLp 2) f = lp (t 2) (f (cc c 2)) (f (cc c 2 + 1))
  simp only [Ip, abs_of_nonneg z, e.1, e.2.1, e.2.2]; rfl
lemma Ip_mono {f g} (x) (h : ∀ n < 182457, f n ≤ g n) : Ip f x ≤ Ip g x := by
  obtain ⟨c, a, t, u, e⟩ := Ip_ex G x
  --> c : ℕ;  a : c < 172032;  t : V3;  u : Un t;  e : ∀ (f : ℕ → ℝ), Ip f x = cT c t f
  rw [e, e]; /-> ⊢ cT c t f ≤ cT c t g -/ exact tri_mono u fun i p j q k r => h _ (cn_ok a i p j q k r).1
omit G in lemma Ip_c (a x) : Ip (fun _ => a) x = a := by simp [Ip, I1]
lemma Ip_out {f g x} (o : Out x) (h : ∀ n < 182457, bd n ≠ 0 → f n ≤ g n) : Ip f x ≤ Ip g x := by
  have m (k : Fin 3) {x f g} (h : ∀ i ≤ NK k, (x ≤ TG k 0 → i = 0) → (70 ≤ x → i = NK k) → f i ≤ g i) : I1 k x f ≤ I1 k x g := by
    have z : TG k 0 ≤ 0 := by fin_cases k <;> simp [T_0 G]
    by_cases a : x ≤ TG k 0
    --> a : x ≤ TG (↑k) 0
    · simp only [I1_lo G k a]; /-> ⊢ f 0 ≤ g 0 -/ exact h _ (by omega) (by simp) fun _ => by linarith
    --> a : ¬x ≤ TG (↑k) 0
    by_cases b : 70 ≤ x
    --> b : 70 ≤ x
    · simp only [I1_hi G k b]; /-> ⊢ f (NK ↑k) ≤ g (NK ↑k) -/ exact h _ le_rfl (by simp [a]) (by simp)
    --> b : ¬70 ≤ x
    obtain ⟨i, p, t, u, e⟩ := I1_ex G k x
    --> i : ℕ;  p : i < NK ↑k;  t : ℝ;  u : 0 ≤ t ∧ t ≤ 1
    --> e : ∀ (f : ℕ → ℝ), I1 (↑k) x f = lp t (f i) (f (i + 1))
    rw [e, e]; /-> ⊢ lp t (f i) (f (i + 1)) ≤ lp t (g i) (g (i + 1)) -/ apply lp_mono u <;> exact h _ (by omega) (by simp [a]) (by simp [b])
  refine m 0 fun i a a1 a2 => m 1 fun j b b1 b2 => m 2 fun k c _ c2 => ?_
  --> i : ℕ;  a : i ≤ NK ↑0;  a1 : x.ofLp 0 ≤ TG (↑0) 0 → i = 0;  a2 : 70 ≤ x.ofLp 0 → i = NK ↑0;  j : ℕ
  --> b : j ≤ NK ↑1;  b1 : x.ofLp 1 ≤ TG (↑1) 0 → j = 0;  b2 : 70 ≤ x.ofLp 1 → j = NK ↑1;  k : ℕ
  --> c : k ≤ NK ↑2;  x✝ : |x.ofLp 2| ≤ TG (↑2) 0 → k = 0;  c2 : 70 ≤ |x.ofLp 2| → k = NK ↑2
  --> ⊢ f (nd i j k) ≤ g (nd i j k)
  simp [NK, T_0 G] at a a1 a2 b b1 b2 c c2
  --> a : i ≤ 96;  a1 : x.ofLp 0 ≤ -70 → i = 0;  a2 : 70 ≤ x.ofLp 0 → i = 96;  b : j ≤ 56
  --> b1 : x.ofLp 1 ≤ -70 → j = 0;  b2 : 70 ≤ x.ofLp 1 → j = 56;  c : k ≤ 32;  c2 : 70 ≤ |x.ofLp 2| → k = 32
  have : i = 0 ∨ i = 96 ∨ j = 0 ∨ j = 56 ∨ k = 32 := by
    obtain ⟨l, o⟩ := o
    --> l : Fin 3;  o : 70 ≤ |x.ofLp l|
    fin_cases l
    --> o : 70 ≤ |x.ofLp ((fun i => i) ⟨0, ⋯⟩)|
    · have := (le_abs'.1 o).imp a1 a2; /-> this : i = 0 ∨ i = 96 -/ omega
    --> o : 70 ≤ |x.ofLp ((fun i => i) ⟨1, ⋯⟩)|
    · have := (le_abs'.1 o).imp b1 b2; /-> this : j = 0 ∨ j = 56 -/ omega
    --> o : 70 ≤ |x.ofLp ((fun i => i) ⟨2, ⋯⟩)|
    · have := c2 o; /-> this : k = 32 -/ omega
  refine h _ (by unfold nd; omega) ?_
  --> ⊢ bd (nd i j k) ≠ 0
  rw [bd, if_pos]; /-> ⊢ 1 ≠ 0 -/ simp
  --> ⊢ nc (nd i j k) 0 = 0 ∨ nc (nd i j k) 0 = 96 ∨ nc (nd i j k) 1 = 0 ∨ nc (nd i j k) 1 = 56 ∨ nc (nd i j k) 2 = 32
  simp [nc, nd]; /-> ⊢ i * 1881 + j * 33 + k < 1881 ∨ (i * 1881 + j * 33 + k) / 1881 = 96 ∨ (i * 1881 + j * 33 + k) / 33 % 57 = 0 ∨ (i * 1881 + j * 33 + k) / 33 % 57 = 56 ∨ (i * 1881 + j * 33 + k) % 33 = 32 -/ omega
lemma cell_ex {x} (o : ¬Out x) (z : 0 ≤ x 2) : ∃ c < 172032, x ∈ cell c := by
  simp only [Out, not_exists, not_le, abs_lt] at o
  --> o : ∀ (x_1 : Fin 3), -70 < x.ofLp x_1 ∧ x.ofLp x_1 < 70
  choose m h e using fun k : Fin 3 => loc1 G k (x := x k) (by fin_cases k <;> simp [T_0 G, z, (o _).1.le]) (o k).2
  --> m : Fin 3 → ℕ;  h : ∀ (k : Fin 3), m k < NK ↑k
  --> e : ∀ (k : Fin 3), TG (↑k) (m k) ≤ x.ofLp k ∧ x.ofLp k < TG (↑k) (m k + 1)
  obtain ⟨c, a, b⟩ := cc_ex m h
  --> c : ℕ;  a : c < 172032;  b : ∀ (k : Fin 3), cc c ↑k = m k
  exact ⟨c, a, fun k => by simpa [cL, cH, ch, clo, b] using e k⟩
lemma cell_z (h : c < 172032) {x} (m : x ∈ cell c) : 0 ≤ x 2 := (L2 G h).trans (m 2).1
def pw (f : ℕ → Space → ℝ) (x : Space) := ∑ c ∈ range 172032, (cell c).indicator (f c) x
lemma pw_in (h : c < 172032) {x} (m : x ∈ cell c) (f) : pw f x = f c x := by
  rw [pw, sum_eq_single_of_mem c (mem_range.2 h), Set.indicator_of_mem m]
  --> ⊢ ∀ b ∈ range 172032, b ≠ c → (cell b).indicator (f b) x = 0
  refine fun d hd n => Set.indicator_of_notMem (fun p => n ?_) _
  --> d : ℕ;  hd : d ∈ range 172032;  n : d ≠ c;  p : x ∈ cell d  ⊢ d = c
  have K {c d} (h : c < 172032) (m : x ∈ cell c) (p : x ∈ cell d) (k : Fin 3) : cc c k ≤ cc d k := by
    by_contra! n
    --> n : cc d ↑k < cc c ↑k  ⊢ False
    have a := (m k).1; have b := (p k).2
    --> a : cL c k ≤ x.ofLp k;  b : x.ofLp k < (fun k => cL d k + cH d k) k
    simp only [cL, cH, ch, clo] at a b
    --> a : TG (↑k) (cc c ↑k) ≤ x.ofLp k
    --> b : x.ofLp k < TG (↑k) (cc d ↑k) + (TG (↑k) (cc d ↑k + 1) - TG (↑k) (cc d ↑k))
    linarith [T_le G k (i := cc d k+1) n (cc_lt h k).le]
  have e := fun k => (K h m p k).antisymm (K (mem_range.1 hd) p m k)
  --> e : ∀ (k : Fin 3), cc c ↑k = cc d ↑k
  simp [Fin.forall_fin_succ, cc] at e; /-> e : c / 1792 = d / 1792 ∧ c / 32 % 56 = d / 32 % 56 ∧ c % 32 = d % 32 -/ omega
omit G in lemma pw_out {x} (h : ¬∃ c < 172032, x ∈ cell c) (f) : pw f x = 0 :=
  sum_eq_zero fun c a => Set.indicator_of_notMem (fun m => h ⟨c, mem_range.1 a, m⟩) _
lemma pw_neg {x : Space} (h : x 2 < 0) (f) : pw f x = 0 := pw_out (fun ⟨_, a, m⟩ => (cell_z G a m).not_gt h) f
omit G in lemma pw_int {f : ℕ → Space → ℝ} (h : ∀ c < 172032, IntegrableOn (f c) (cell c)) :
    Integrable (pw f) ∧ ∫ x, pw f x = ∑ c ∈ range 172032, ∫ x in cell c, f c x := by
  unfold pw; generalize 172032 = N at *
  --> N : ℕ;  h : ∀ c < N, IntegrableOn (f c) (cell c) volume
  --> ⊢ Integrable (fun x => ∑ c ∈ range N, (cell c).indicator (f c) x) volume ∧ ∫ (x : Space), ∑ c ∈ range N, (cell c).indicator (f c) x = ∑ c ∈ range N, ∫ (x : Space) in cell c, f c x
  have := fun c a => (h c (mem_range.1 a)).integrable_indicator (bx_m _ _)
  --> this : ∀ c ∈ range N, Integrable ((cell c).indicator (f c)) volume
  exact ⟨integrable_finsetSum _ this, (integral_finsetSum _ this).trans (sum_congr rfl fun _ _ => integral_indicator (bx_m _ _))⟩
lemma cover {f : Space → ℝ} (I : Integrable f) (h : ∀ x : Space, (∃ k, 70 < |x k|) → 0 ≤ f x) :
    (∑ c ∈ range 172032, ∫ x in cell c, f x) + ∑ c ∈ range 172032, ∫ x in cell c, f (rf x) ≤ ∫ x, f x := by
  have a := pw_int (f := fun _ => f) fun _ _ => I.integrableOn
  --> a : Integrable (pw fun x => f) volume ∧ ∫ (x : Space), pw (fun x => f) x = ∑ c ∈ range 172032, ∫ (x : Space) in cell c, f x
  have b := pw_int (f := fun _ x => f (rf x)) fun _ _ => (Int_rf I).integrableOn
  --> b : Integrable (pw fun x x_1 => f (rf x_1)) volume ∧ ∫ (x : Space), pw (fun x x_1 => f (rf x_1)) x = ∑ c ∈ range 172032, ∫ (x : Space) in cell c, f (rf x)
  rw [← a.2, ← b.2, ← int_rf (pw fun _ x => f (rf x)), ← integral_add a.1 (Int_rf b.1)]
  --> ⊢ ∫ (a : Space), pw (fun x => f) a + pw (fun x x_1 => f (rf x_1)) (rf a) ≤ ∫ (x : Space), f x
  refine integral_mono_ae (a.1.add (Int_rf b.1)) I ?_
  --> ⊢ (fun a => pw (fun x => f) a + pw (fun x x_1 => f (rf x_1)) (rf a)) ≤ᵐ[volume] f
  filter_upwards [ae_co 2 0, ae_all_iff.2 (ae_co · 70), ae_all_iff.2 (ae_co · (-70))] with x z p q
  --> x : Space;  z : x.ofLp 2 ≠ 0;  p : ∀ (i : Fin 3), x.ofLp i ≠ 70;  q : ∀ (i : Fin 3), x.ofLp i ≠ -70
  --> ⊢ pw (fun x => f) x + pw (fun x x_1 => f (rf x_1)) (rf x) ≤ f x
  have o : Out x → 0 ≤ f x := fun ⟨k, o⟩ => h x ⟨k, o.lt_of_ne' fun e => ((abs_eq (by norm_num)).1 e).elim (p k) (q k)⟩
  have K (g : Space → ℝ) (y : Space) (z : 0 ≤ y 2) (o : Out y → 0 ≤ g y) : pw (fun _ => g) y ≤ g y := by
    by_cases e : ∃ c < 172032, y ∈ cell c
    --> e : ∃ c < 172032, y ∈ cell c
    · obtain ⟨c, a, m⟩ := e; /-> c : ℕ;  a : c < 172032;  m : y ∈ cell c -/ rw [pw_in G a m]
    --> e : ¬∃ c < 172032, y ∈ cell c
    · rw [pw_out e]; /-> ⊢ 0 ≤ g y -/ exact o (by_contra fun n => e (cell_ex G n z))
  --> K : ∀ (g : Space → ℝ) (y : Space), 0 ≤ y.ofLp 2 → (Out y → 0 ≤ g y) → pw (fun x => g) y ≤ g y
  rcases z.lt_or_gt with z|z
  --> z : x.ofLp 2 < 0
  · simpa [pw_neg G z] using K (fun x => f (rf x)) (rf x) (by simpa [rf_ap] using z.le) fun ⟨k, a⟩ => by
      --> x✝ : Out (rf x);  k : Fin 3;  a : 70 ≤ |(rf x).ofLp k|  ⊢ 0 ≤ f (rf (rf x))
      rw [rf_rf]; /-> ⊢ 0 ≤ f x -/ exact o ⟨k, by fin_cases k <;> simpa [rf_ap] using a⟩
  --> z : 0 < x.ofLp 2
  · simpa [pw_neg G (x := rf x) (by simpa [rf_ap] using z)] using K f x z.le o
lemma A_pos {n} (h : n < 182457) : (0:ℝ) < AN n := by
  have : (LN:ℝ) ≤ AN n := by exact_mod_cast (G.2.2.1 n h).1
  have l := G.2.2.2.1.1; unfold lam at l; /-> l : 0 < ↑LN / 65536 -/ linarith
lemma s_bd {n} (h : n < 182457) : 1/100 ≤ sN n ∧ sN n ≤ 1/lam := by
  have a : (LN:ℝ) ≤ AN n := by exact_mod_cast (G.2.2.1 n h).1
  have b : (AN n:ℝ) ≤ 6553600 := by exact_mod_cast (G.2.2.1 n h).2.1
  rw [sN, le_div_iff₀ (A_pos G h), div_le_div_iff₀ (A_pos G h) G.2.2.2.1.1, lam]; /-> ⊢ 1 / 100 * ↑(AN n) ≤ 65536 ∧ 65536 * (↑LN / 65536) ≤ 1 * ↑(AN n) -/ constructor <;> linarith
lemma s_pos {n} (h : n < 182457) : 0 < sN n := by linarith [(s_bd G h).1]
lemma sc_pos (h : c < 172032) : Co fun i j k => 0 < sN (cn c i j k) := fun i p j q k r => s_pos G (cn_ok h i p j q k r).1
lemma S_lo (x) : 1/100 ≤ Ip sN x := (Ip_c _ x).ge.trans (Ip_mono G x fun _ h => (s_bd G h).1)
lemma S_hi (x) : Ip sN x ≤ 1/lam := (Ip_mono G x fun _ h => (s_bd G h).2).trans (Ip_c _ x).le
lemma S_pos (x) : 0 < Ip sN x := by linarith [S_lo G x]
lemma S_out {x : Space} (o : ∃ k, 70 < |x k|) (v) (g : ℝ → ℝ) : pd v (fun y => g (Ip sN y)) x = 0 := by
  obtain ⟨k, o⟩ := o
  --> k : Fin 3;  o : 70 < |x.ofLp k|
  have e (n) (h : n < 182457) (b : bd n ≠ 0) : sN n = sN 0 := by rw [sN, (G.2.2.1 n h).2.2.resolve_left b, sN]
  have : (fun y => g (Ip sN y)) =ᶠ[𝓝 x] fun _ => g (sN 0) := by
    filter_upwards [(show Continuous fun y : Space => |y k| by fun_prop).continuousAt.eventually (lt_mem_nhds o)] with y h
    --> y : Space;  h : 70 < |y.ofLp k|  ⊢ g (Ip sN y) = g (sN 0)
    rw [← Ip_c (sN 0) y]
    --> ⊢ g (Ip sN y) = g (Ip (fun x => sN 0) y)
    exact congrArg _ ((Ip_out G ⟨k, h.le⟩ fun n a b => (e n a b).le).antisymm (Ip_out G ⟨k, h.le⟩ fun n a b => (e n a b).ge))
  --> this : (fun y => g (Ip sN y)) =ᶠ[𝓝 x] fun x => g (sN 0)
  simp [pd, this.fderiv_eq]
attribute [irreducible] pw Ip
end EA
end
end

-- Module PairP
section
noncomputable section
namespace EA
open QM Finset Numerics
def Le (K z B : ℝ) := K*√z ≤ B
lemma Le.mono {K z z' B} (h : Le K z B) (b : 0 ≤ B) (p : z' ≤ z) : Le K z' B := by
  unfold Le at *; /-> h : K * √z ≤ B  ⊢ K * √z' ≤ B -/ rcases le_total 0 K with k|k <;> nlinarith [Real.sqrt_le_sqrt p, Real.sqrt_nonneg z']
lemma harm {t a b R : ℝ} (u : 0 ≤ t ∧ t ≤ 1) (a0 : 0 < a) (b0 : 0 < b) (ha : 0.55*(a-b)^2 ≤ a^2) (hb : 0.55*(a-b)^2 ≤ b^2)
    (h : R^2 ≤ lp t a b^2 - 0.55*(a-b)^2) : lp t b a*R ≤ a*b := by
  wlog o : a ≤ b
  --> this : ∀ {t a b R : ℝ}, 0 ≤ t ∧ t ≤ 1 → 0 < a → 0 < b → 0.55 * (a - b) ^ 2 ≤ a ^ 2 → 0.55 * (a - b) ^ 2 ≤ b ^ 2 → R ^ 2 ≤ lp t a b ^ 2 - 0.55 * (a - b) ^ 2 → a ≤ b → lp t b a * R ≤ a * b
  --> o : ¬a ≤ b
  · have := this (t := 1-t) (R := R) ⟨by linarith, by linarith⟩ b0 a0 (by linarith) (by linarith) (by unfold lp at *; linarith) (by linarith)
    --> this : lp (1 - t) a b * R ≤ b * a
    unfold lp at *; /-> h : R ^ 2 ≤ (a + t * (b - a)) ^ 2 - 0.55 * (a - b) ^ 2;  this✝ : ∀ {t a b R : ℝ}, 0 ≤ t ∧ t ≤ 1 → 0 < a → 0 < b → 0.55 * (a - b) ^ 2 ≤ a ^ 2 → 0.55 * (a - b) ^ 2 ≤ b ^ 2 → R ^ 2 ≤ (a + t * (b - a)) ^ 2 - 0.55 * (a - b) ^ 2 → a ≤ b → (b + t * (a - b)) * R ≤ a * b;  this : (a + (1 - t) * (b - a)) * R ≤ b * a  ⊢ (b + t * (a - b)) * R ≤ a * b -/ linarith
  --> o : a ≤ b
  obtain ⟨d, d0, rfl⟩ : ∃ d, 0 ≤ d ∧ b = a+d := ⟨b-a, by linarith, by ring⟩
  --> ⊢ lp t (a + d) a * R ≤ a * (a + d)
  have k : 0.74*d ≤ a := le_of_sq_le_sq (by nlinarith [sq_nonneg d]) a0.le
  have w : 0 ≤ t*(1-t)*d := mul_nonneg (mul_nonneg u.1 (by linarith)) d0
  have k : t*(1-t)*d ≤ 0.22*(a+(1-t)*d) := by linarith [mul_nonneg d0 (sq_nonneg (t-0.61))]
  have k := mul_le_mul_of_nonneg_left (pow_le_pow_left₀ w k 2) (sq_nonneg d)
  --> k : d ^ 2 * (t * (1 - t) * d) ^ 2 ≤ d ^ 2 * (0.22 * (a + (1 - t) * d)) ^ 2
  refine le_of_sq_le_sq ?_ (by positivity)
  --> ⊢ (lp t (a + d) a * R) ^ 2 ≤ (a * (a + d)) ^ 2
  have := mul_le_mul_of_nonneg_left h (sq_nonneg (lp t (a+d) a))
  --> this : lp t (a + d) a ^ 2 * R ^ 2 ≤ lp t (a + d) a ^ 2 * (lp t a (a + d) ^ 2 - 0.55 * (a - (a + d)) ^ 2)
  unfold lp at *
  --> h : R ^ 2 ≤ (a + t * (a + d - a)) ^ 2 - 0.55 * (a - (a + d)) ^ 2
  --> this : (a + d + t * (a - (a + d))) ^ 2 * R ^ 2 ≤ (a + d + t * (a - (a + d))) ^ 2 * ((a + t * (a + d - a)) ^ 2 - 0.55 * (a - (a + d)) ^ 2)
  --> ⊢ ((a + d + t * (a - (a + d))) * R) ^ 2 ≤ (a * (a + d)) ^ 2
  linarith [sq_nonneg (d*(a+(1-t)*d)), sq_nonneg (d*((2*t-1)*(a+d/2)-d/2))]
def Sl (g a b : ℝ) := 0 < a ∧ 0 < b ∧ b-a ≤ 4*g*a ∧ a-b ≤ 4*g*b
lemma Sl.lp {g a b c d t} (u : 0 ≤ t ∧ t ≤ 1) (p : Sl g a b) (q : Sl g c d) : Sl g (lp t a c) (lp t b d) := by
  refine ⟨lp_pos u p.1 q.1, lp_pos u p.2.1 q.2.1, ?_, ?_⟩
  --> ⊢ EA.lp t b d - EA.lp t a c ≤ 4 * g * EA.lp t a c
  · have := lp_mono u p.2.2.1 q.2.2.1; unfold EA.lp at *; /-> this : b - a + t * (d - c - (b - a)) ≤ 4 * g * a + t * (4 * g * c - 4 * g * a)  ⊢ b + t * (d - b) - (a + t * (c - a)) ≤ 4 * g * (a + t * (c - a)) -/ linarith
  --> ⊢ EA.lp t a c - EA.lp t b d ≤ 4 * g * EA.lp t b d
  · have := lp_mono u p.2.2.2 q.2.2.2; unfold EA.lp at *; /-> this : a - b + t * (c - d - (a - b)) ≤ 4 * g * b + t * (4 * g * d - 4 * g * b)  ⊢ a + t * (c - a) - (b + t * (d - b)) ≤ 4 * g * (b + t * (d - b)) -/ linarith
lemma Sl.aff {g a b c d} (p : Sl g a b) (g0 : 0 ≤ g) (c0 : 0 ≤ c) (d0 : 0 < d) : Sl g (c*a+d) (c*b+d) := by
  obtain ⟨a0, b0, p, q⟩ := p
  --> a0 : 0 < a;  b0 : 0 < b;  p : b - a ≤ 4 * g * a;  q : a - b ≤ 4 * g * b
  refine ⟨by positivity, by positivity, ?_, ?_⟩ <;> nlinarith [mul_nonneg g0 d0.le]
lemma line {t S d h g D K0 K1 B0 B1 : ℝ} (u : 0 ≤ t ∧ t ≤ 1) (S0 : 0 ≤ S) (h0 : 0 < h) (g0 : 0 ≤ g)
    (hD : |d+h/2|+h/2 ≤ D) (s : Sl g B0 B1)
    (p : Le K0 (S+d^2+(0.55*h^2+2*g*h*D)) B0) (q : Le K1 (S+(d+h)^2+(0.55*h^2+2*g*h*D)) B1) :
    Le (lp t K0 K1) (S+(d+h*t)^2) (lp t B0 B1) := by
  obtain ⟨b0, b1, s0, s1⟩ := s
  --> b0 : 0 < B0;  b1 : 0 < B1;  s0 : B1 - B0 ≤ 4 * g * B0;  s1 : B0 - B1 ≤ 4 * g * B1
  have B := lp_pos u b0 b1
  --> B : 0 < lp t B0 B1
  have D0 : 0 ≤ D := le_trans (by positivity) hD
  obtain ⟨t0, t1⟩ := u
  --> t0 : 0 ≤ t;  t1 : t ≤ 1
  have t2 := sub_nonneg.2 t1
  --> t2 : 0 ≤ 1 - t
  obtain ⟨τ, e⟩ : ∃ τ, τ = t*B1/lp t B0 B1 := ⟨_, rfl⟩
  have v : 0 ≤ τ ∧ τ ≤ 1 := e ▸ ⟨by positivity, (div_le_one B).2 (by unfold lp; /-> ⊢ t * B1 ≤ B0 + t * (B1 - B0) -/ nlinarith)⟩
  have sh : |t-τ| ≤ g := by
    have m : |B0-B1| ≤ 4*g*lp t B0 B1 := by
      rw [abs_le]; unfold lp
      --> ⊢ -(4 * g * (B0 + t * (B1 - B0))) ≤ B0 - B1 ∧ B0 - B1 ≤ 4 * g * (B0 + t * (B1 - B0))
      rcases le_total B0 B1 with o|o
      --> o : B0 ≤ B1
      · constructor <;> linarith [mul_nonneg (mul_nonneg g0 t0) (sub_nonneg.2 o)]
      --> o : B1 ≤ B0
      · constructor <;> linarith [mul_nonneg (mul_nonneg g0 t2) (sub_nonneg.2 o)]
    have : t-τ = t*(1-t)*(B0-B1)/lp t B0 B1 := by rw [e]; field_simp; unfold lp; /-> ⊢ t * (B0 + t * (B1 - B0) - B1) = t * (1 - t) * (B0 - B1) -/ ring
    rw [this, abs_div, abs_mul, abs_of_pos B, abs_of_nonneg (mul_nonneg t0 t2), div_le_iff₀ B]
    --> ⊢ t * (1 - t) * |B0 - B1| ≤ g * lp t B0 B1
    linarith [mul_nonneg (sq_nonneg (t-1/2)) (abs_nonneg (B0-B1))]
  have m : |2*d+h*t+h*τ| ≤ 2*D := by
    rw [abs_le]; /-> ⊢ -(2 * D) ≤ 2 * d + h * t + h * τ ∧ 2 * d + h * t + h * τ ≤ 2 * D -/ constructor <;> linarith [le_abs_self (d+h/2), neg_abs_le (d+h/2), mul_nonneg h0.le t0, mul_nonneg h0.le t2, mul_nonneg h0.le v.1, mul_nonneg h0.le (sub_nonneg.2 v.2)]
  have m := mul_le_mul_of_nonneg_left ((le_abs_self _).trans ((abs_mul _ _).trans_le (mul_le_mul sh m (abs_nonneg _) g0))) h0.le
  --> m : h * ((t - τ) * (2 * d + h * t + h * τ)) ≤ h * (g * (2 * D))
  have E : 0 ≤ 2*g*h*D := by positivity
  have Q {z : ℝ} (p : 0 < z) : ∃ a, √z = a ∧ 0 < a ∧ a^2 = z := ⟨_, rfl, Real.sqrt_pos.2 p, Real.sq_sqrt p.le⟩
  obtain ⟨a, ea, a0, a2⟩ := Q (z := S+d^2+(0.55*h^2+2*g*h*D)) (by positivity)
  --> a : ℝ;  ea : √(S + d ^ 2 + (0.55 * h ^ 2 + 2 * g * h * D)) = a;  a0 : 0 < a
  --> a2 : a ^ 2 = S + d ^ 2 + (0.55 * h ^ 2 + 2 * g * h * D)
  obtain ⟨b, eb, c0, b2⟩ := Q (z := S+(d+h)^2+(0.55*h^2+2*g*h*D)) (by positivity)
  --> b : ℝ;  eb : √(S + (d + h) ^ 2 + (0.55 * h ^ 2 + 2 * g * h * D)) = b;  c0 : 0 < b
  --> b2 : b ^ 2 = S + (d + h) ^ 2 + (0.55 * h ^ 2 + 2 * g * h * D)
  rw [Le, ea, ← le_div_iff₀ a0] at p; rw [Le, eb, ← le_div_iff₀ c0] at q
  --> p : K0 ≤ B0 / a;  q : K1 ≤ B1 / b
  have ab : S+d*(d+h)+(0.55*h^2+2*g*h*D) ≤ a*b := le_of_sq_le_sq (by
    --> ⊢ (S + d * (d + h) + (0.55 * h ^ 2 + 2 * g * h * D)) ^ 2 ≤ (a * b) ^ 2
    rw [mul_pow a, a2, b2]; linarith [show 0 ≤ (S+0.55*h^2+2*g*h*D)*h^2 by positivity]) (by positivity)
  have ab : (a-b)^2 ≤ h^2 := by linarith
  have H := harm (R := √(S+(d+h*t)^2)) v a0 c0 (by linarith [sq_nonneg d]) (by linarith [sq_nonneg (d+h)]) (by
    --> ⊢ √(S + (d + h * t) ^ 2) ^ 2 ≤ lp τ a b ^ 2 - 0.55 * (a - b) ^ 2
    rw [Real.sq_sqrt (by positivity), lp]
    --> ⊢ S + (d + h * t) ^ 2 ≤ (a + τ * (b - a)) ^ 2 - 0.55 * (a - b) ^ 2
    linear_combination m + 0.55*ab + mul_le_mul_of_nonneg_left ab (mul_nonneg v.1 (sub_nonneg.2 v.2)) - (1-τ)*a2 - τ*b2)
  --> H : lp τ b a * √(S + (d + h * t) ^ 2) ≤ a * b
  refine (mul_le_mul_of_nonneg_right (lp_mono ⟨t0, t1⟩ p q) (Real.sqrt_nonneg _)).trans ?_
  --> ⊢ lp t (B0 / a) (B1 / b) * √(S + (d + h * t) ^ 2) ≤ lp t B0 B1
  have : lp t (B0/a) (B1/b) = lp t B0 B1/(a*b)*lp τ b a := by
    rw [show lp τ b a = b+τ*(a-b) from rfl, e]; field_simp; unfold lp; field_simp; /-> ⊢ b * B0 + t * (a * B1 - b * B0) = b * (B0 + t * (B1 - B0)) + t * B1 * (a - b) -/ ring
  rw [this, mul_assoc]
  --> ⊢ lp t B0 B1 / (a * b) * (lp τ b a * √(S + (d + h * t) ^ 2)) ≤ lp t B0 B1
  exact (mul_le_mul_of_nonneg_left H (by positivity)).trans_eq (by field_simp)
def Sl3 (g : V3) (B : F3) := ∀ i < 2, ∀ j < 2, Sl (g 0) (B 0 i j) (B 1 i j) ∧ Sl (g 1) (B i 0 j) (B i 1 j) ∧ Sl (g 2) (B i j 0) (B i j 1)
lemma line3 {t d h g D : V3} {S} {K B : F3} (u : Un t) (S0 : 0 ≤ S) (h0 : ∀ k, 0 < h k) (g0 : ∀ k, 0 ≤ g k)
    (hD : ∀ k, |d k+h k/2|+h k/2 ≤ D k) (s : Sl3 g B)
    (p : Co fun i j k => Le (K i j k) (S+((∑ l, (d l+h l*![(i:ℝ),j,k] l)^2)+∑ l, (0.55*h l^2+2*g l*h l*D l))) (B i j k)) :
    Le (tri t K) (S+∑ l, (d l+h l*t l)^2) (tri t B) := by
  let E (l) := 0.55*h l^2+2*g l*h l*D l
  have E0 (l) : 0 ≤ E l := by
    have := h0 l; have := g0 l; have : 0 ≤ D l := le_trans (by positivity) (hD l)
    positivity
  have L (l) {S z K0 K1 B0 B1} (S0 : 0 ≤ S) (e : z = S+(d l+h l*t l)^2) (s : Sl (g l) B0 B1) {z0 z1} (p : Le K0 z0 B0) (q : Le K1 z1 B1)
      (e0 : z0 = S+d l^2+E l) (e1 : z1 = S+(d l+h l)^2+E l) : Le (lp (t l) K0 K1) z (lp (t l) B0 B1) := by
    subst e e0 e1; /-> p : Le K0 (S + d l ^ 2 + E l) B0;  q : Le K1 (S + (d l + h l) ^ 2 + E l) B1  ⊢ Le (lp (t l) K0 K1) (S + (d l + h l * t l) ^ 2) (lp (t l) B0 B1) -/ exact line (u l) S0 (h0 l) (g0 l) (hD l) s p q
  change Co fun i j k => Le _ (_+(_+∑ l, E l)) _ at p
  --> p : Co fun i j k => Le (K i j k) (S + (∑ l, (d l + h l * ![↑i, ↑j, ↑k] l) ^ 2 + ∑ l, E l)) (B i j k)
  clear_value E
  have := E0 0; have := E0 1
  --> this✝ : 0 ≤ E 0;  this : 0 ≤ E 1
  have o : 0 < 2 := by omega
  have n : 1 < 2 := by omega
  have a (i) (hi : i < 2) (j) (hj : j < 2) := L 2 (S := S+(d 0+h 0*(i:ℕ))^2+(d 1+h 1*(j:ℕ))^2+E 0+E 1) (by positivity) rfl (s i hi j hj).2.2
    (p i hi j hj 0 o) (p i hi j hj 1 n) (by simp [Fin.sum_univ_three]; ring) (by simp [Fin.sum_univ_three]; /-> i : ℕ;  hi : i < 2;  j : ℕ;  hj : j < 2  ⊢ S + ((d 0 + h 0 * ↑i) ^ 2 + (d 1 + h 1 * ↑j) ^ 2 + (d 2 + h 2) ^ 2 + (E 0 + E 1 + E 2)) = S + (d 0 + h 0 * ↑i) ^ 2 + (d 1 + h 1 * ↑j) ^ 2 + E 0 + E 1 + (d 2 + h 2) ^ 2 + E 2 -/ ring)
  --> a : ∀ i < 2, ∀ j < 2, Le (lp (t 2) (K i j 0) (K i j 1)) (S + (d 0 + h 0 * ↑i) ^ 2 + (d 1 + h 1 * ↑j) ^ 2 + E 0 + E 1 + (d 2 + h 2 * t 2) ^ 2) (lp (t 2) (B i j 0) (B i j 1))
  have b (i) (hi : i < 2) := L 1 (S := S+(d 0+h 0*(i:ℕ))^2+(d 2+h 2*t 2)^2+E 0) (by positivity) rfl (.lp (u 2) (s i hi 0 o).2.1 (s i hi 1 n).2.1)
    (a i hi 0 o) (a i hi 1 n) (by push_cast; ring) (by push_cast; /-> i : ℕ;  hi : i < 2  ⊢ S + (d 0 + h 0 * ↑i) ^ 2 + (d 1 + h 1 * 1) ^ 2 + E 0 + E 1 + (d 2 + h 2 * t 2) ^ 2 = S + (d 0 + h 0 * ↑i) ^ 2 + (d 2 + h 2 * t 2) ^ 2 + E 0 + (d 1 + h 1) ^ 2 + E 1 -/ ring)
  --> b : ∀ i < 2, Le (lp (t 1) (lp (t 2) (K i 0 0) (K i 0 1)) (lp (t 2) (K i 1 0) (K i 1 1))) (S + (d 0 + h 0 * ↑i) ^ 2 + (d 2 + h 2 * t 2) ^ 2 + E 0 + (d 1 + h 1 * t 1) ^ 2) (lp (t 1) (lp (t 2) (B i 0 0) (B i 0 1)) (lp (t 2) (B i 1 0) (B i 1 1)))
  exact L 0 (S := S+(d 1+h 1*t 1)^2+(d 2+h 2*t 2)^2) (by positivity) (by rw [Fin.sum_univ_three]; /-> ⊢ S + ((d 0 + h 0 * t 0) ^ 2 + (d 1 + h 1 * t 1) ^ 2 + (d 2 + h 2 * t 2) ^ 2) = S + (d 1 + h 1 * t 1) ^ 2 + (d 2 + h 2 * t 2) ^ 2 + (d 0 + h 0 * t 0) ^ 2 -/ ring)
    (.lp (u 1) (.lp (u 2) (s 0 o 0 o).1 (s 0 o 1 n).1) (.lp (u 2) (s 1 n 0 o).1 (s 1 n 1 n).1)) (b 0 o) (b 1 n) (by push_cast; ring) (by push_cast; /-> ⊢ S + (d 0 + h 0 * 1) ^ 2 + (d 2 + h 2 * t 2) ^ 2 + E 0 + (d 1 + h 1 * t 1) ^ 2 = S + (d 1 + h 1 * t 1) ^ 2 + (d 2 + h 2 * t 2) ^ 2 + (d 0 + h 0) ^ 2 + E 0 -/ ring)

def Sg (σ : ℝ) := σ = 1 ∨ σ = -1
def sv (σ : ℝ) (k : Fin 3) : ℝ := if k = 2 then σ else 1
def wr (σ : ℝ) (r : ℕ) : ℝ := if r < 40 then 1 else σ
def KK (σ n m) := ∑ r ∈ range 64, wr σ r*(ft n r*ft m r) + vN n + vN m
def xN (n : ℕ) (k : Fin 3) := TG k (nc n k)
def axR (n m : ℕ) (k : ℕ) (d : ℝ) : ℝ := d^2+(|d|+HN n k/1000+HN m k/1000)*(DN n k/64000+DN m k/64000)
def RR (σ : ℝ) (n m : ℕ) : ℝ := EP n/1000000+EP m/1000000+∑ k : Fin 3, axR n m k (xN n k-sv σ k*xN m k)
lemma csub (a b : ℕ) : (a:ℝ) - b ≤ (a-b:ℕ) := by rw [sub_le_iff_le_add]; exact_mod_cast le_tsub_add
lemma cdiv (a : ℕ) {b : ℕ} (h : 0 < b) : (a:ℝ) + 1 ≤ b*((a/b:ℕ)+1) := by exact_mod_cast Nat.lt_mul_div_succ a h
lemma nd_c (a b) : (ndist a b:ℝ) = |(a:ℝ)-b| := by
  rcases le_total a b with h|h
  · rw [abs_sub_comm, ← Nat.cast_sub h, Nat.abs_cast]; simp [ndist, h]
  · rw [← Nat.cast_sub h, Nat.abs_cast]; simp [ndist, h]
lemma ax_le {n m k a b} {d : ℝ} (h : ((a:ℕ):ℝ)-(b:ℕ) = 1000*d) : axR n m k d ≤ axr n m k (ndist a b)/1000000 := by
  have := cdiv ((ndist a b+HN n k+HN m k)*(DN n k+DN m k)) (b := 64) (by omega)
  --> this : ↑((ndist a b + HN n k + HN m k) * (DN n k + DN m k)) + 1 ≤ ↑64 * (↑((ndist a b + HN n k + HN m k) * (DN n k + DN m k) / 64) + 1)
  unfold axr axR; push_cast at *
  --> this : (↑(ndist a b) + ↑(HN n k) + ↑(HN m k)) * (↑(DN n k) + ↑(DN m k)) + 1 ≤ 64 * …
  --> ⊢ d ^ 2 + (|d| + ↑(HN n k) / 1000 + ↑(HN m k) / 1000) * (↑(DN n k) / 64000 + ↑(DN m k) / 64000) ≤ (↑(ndist a b) * ↑(ndist a b) + ↑((ndist a b + HN n k + HN m k) * (DN n k + DN m k) / 64) + 1) / 1000000
  rw [nd_c, h, abs_mul, Nat.abs_ofNat] at *
  --> h : 1000 * d = 1000 * d
  --> this : (1000 * |d| + ↑(HN n k) + ↑(HN m k)) * (↑(DN n k) + ↑(DN m k)) + 1 ≤ …
  --> ⊢ … ≤ (1000 * |d| * (1000 * |d|) + … + 1) / 1000000
  linarith [sq_abs d]
lemma pok_ok {x r b e} {K z : ℝ} (h : 0 < pok x r b e) (hK : K*2^26+2^41+2^33 ≤ x) (hz : z ≤ r/1000000) : Le K z (b/65536) ∧ (e ≠ 0 → K ≤ 0) := by
  have a := cdiv (x-2207613189121) (b := 1024) (by omega)
  --> a : ↑(x - 2207613189121) + 1 ≤ ↑1024 * (↑((x - 2207613189121) / 1024) + 1)
  have c := csub x 2207613189121
  --> c : ↑x - ↑2207613189121 ≤ ↑(x - 2207613189121)
  simp only [pok] at h
  --> h : 0 < if (x - 2207613189121) / 1024 = 0 ∨ e = 0 ∧ (x - 2207613189121) / 1024 * ((x - 2207613189121) / 1024) * r ≤ b * b * 1000000 then 1 else 0
  generalize (x-2207613189121)/1024 = k at *
  --> k : ℕ;  h : 0 < if k = 0 ∨ e = 0 ∧ k * k * r ≤ b * b * 1000000 then 1 else 0
  --> a : ↑(x - 2207613189121) + 1 ≤ ↑1024 * (↑k + 1)
  have k1 : K ≤ k/65536 := by push_cast at *; /-> c : ↑x - 2207613189121 ≤ ↑(x - 2207613189121);  a : ↑(x - 2207613189121) + 1 ≤ 1024 * (↑k + 1) -/ linarith
  clear a c hK
  split_ifs at h with p; swap; /-> p : ¬(k = 0 ∨ e = 0 ∧ k * k * r ≤ b * b * 1000000);  h : 0 < 0 -/ omega
  --> p : k = 0 ∨ e = 0 ∧ k * k * r ≤ b * b * 1000000;  h : 0 < 1
  rcases p with rfl|⟨p, q⟩
  --> k1 : K ≤ ↑0 / 65536
  · simp at k1; /-> k1 : K ≤ 0 -/ exact ⟨(mul_nonpos_of_nonpos_of_nonneg k1 (Real.sqrt_nonneg _)).trans (by positivity), fun _ => k1⟩
  --> p : e = 0;  q : k * k * r ≤ b * b * 1000000
  refine ⟨Le.mono ((mul_le_mul_of_nonneg_right k1 (Real.sqrt_nonneg _)).trans (le_of_sq_le_sq ?_ (by positivity))) (by positivity) hz, by simp [p]⟩
  --> ⊢ (↑k / 65536 * √(↑r / 1000000)) ^ 2 ≤ (↑b / 65536) ^ 2
  rw [mul_pow, Real.sq_sqrt (by positivity)]; rify at q; /-> q : ↑k * ↑k * ↑r ≤ ↑b * ↑b * 1000000  ⊢ (↑k / 65536) ^ 2 * (↑r / 1000000) ≤ (↑b / 65536) ^ 2 -/ linarith
lemma pfast_pos (F : Pair.Facts) {n m} (a : n < 182457) (o : m ≤ n) : pfast LN (PK n 0) (PK n 1) (PK n 2) (PK n 3) (PK n 4) (PK n 5) (PK n 6) (PK n 7) (PK n 8) (PK n 9) (PK n 10) (PK n 11) (PK n 12) (PK n 13) (PK n 14) (PK n 15) (PK n 16) (PK n 17) (PK n 18) (PK n 19) (PK n 20) (PK n 21) (PK m 0) (PK m 1) (PK m 2) (PK m 3) (PK m 4) (PK m 5) (PK m 6) (PK m 7) (PK m 8) (PK m 9) (PK m 10) (PK m 11) (PK m 12) (PK m 13) (PK m 14) (PK m 15) (PK m 16) (PK m 17) (PK m 18) (PK m 19) (PK m 20) (PK m 21) ≠ 0 := by
  obtain ⟨q, r, hq, hr, e, hm⟩ : ∃ q r, q < 22808 ∧ r < 8 ∧ n = min (8*q+r) 182456 ∧ m < min (8*q+8) 182457 := ⟨n/8, n%8, by omega⟩
  have h := (F.2.2.2.1 q hq).ne'
  --> h : prow q ≠ 0
  simp only [prow, prod_ne_zero_iff, mul_ne_zero_iff, mem_range] at h
  obtain ⟨⟨⟨⟨⟨⟨⟨h0,h1⟩,h2⟩,h3⟩,h4⟩,h5⟩,h6⟩,h7⟩ := h m hm
  rw [e]; clear h e; interval_cases r
  --> hr : 0 < 8  ⊢ (long)
  exacts [h0,h1,h2,h3,h4,h5,h6,h7]
lemma pchk_pos (F : Pair.Facts) {n m} (a : n < 182457) (o : m ≤ n) : 0 < pchk n m := by
  have h := Nat.pos_of_ne_zero (pfast_pos F a o)
  have b : m < 182457 := by omega
  have p1 := fun n a w h => ((F.2.2.1 n a).1 w h).1
  --> p1 : ∀ n < 182457, ∀ w < 16, PK n w % 65536 = FN n (4 * w + 0)
  have p2 := fun n a w h => ((F.2.2.1 n a).1 w h).2.1
  --> p2 : ∀ n < 182457, ∀ w < 16, PK n w / 65536 % 65536 = FN n (4 * w + 1)
  have p3 := fun n a w h => ((F.2.2.1 n a).1 w h).2.2.1
  --> p3 : ∀ n < 182457, ∀ w < 16, PK n w / 4294967296 % 65536 = FN n (4 * w + 2)
  have p4 := fun n a w h => ((F.2.2.1 n a).1 w h).2.2.2
  --> p4 : ∀ n < 182457, ∀ w < 16, PK n w / 281474976710656 = FN n (4 * w + 3)
  have x (m) : PK m 19 = CP m := by simp only [PK, Nat.reduceLT, ↓reduceIte]
  have y (m) : PK m 20 = CM m := by simp only [PK, Nat.reduceLT, Nat.reduceEqDiff, ↓reduceIte]
  simp only [pfast, p1, p2, p3, p4, a, b, (F.2.2.1 n a).2, (F.2.2.1 m b).2, x, y, Nat.reduceLT, Nat.reduceMul, Nat.reduceAdd] at h
  simp only [pchk, axr, sum_range_succ, sum_range_zero, zero_add, Nat.reduceAdd]
  exact h
variable (G : Grid.Facts) (F : Pair.Facts) {σ : ℝ}
include G F
lemma node0 (s : Sg σ) {n m} (a : n < 182457) (b : m < 182457) :
    Le (KK σ n m) (RR σ n m) ((AN n+AN m-LN:ℕ)/65536) ∧ (bd n+bd m ≠ 0 → KK σ n m ≤ 0) := by
  wlog o : m ≤ n
  --> this : Grid.Facts → Pair.Facts → ∀ {σ : ℝ}, Sg σ → ∀ {n m : ℕ}, n < 182457 → m < 182457 → m ≤ n → Le (KK σ n m) (RR σ n m) (↑(AN n + AN m - LN) / 65536) ∧ (bd n + bd m ≠ 0 → KK σ n m ≤ 0)
  --> o : ¬m ≤ n
  · have e : KK σ n m = KK σ m n := by simp only [KK, mul_comm (ft n _)]; /-> ⊢ ∑ x ∈ range 64, wr σ x * (ft m x * ft n x) + vN n + vN m = ∑ r ∈ range 64, wr σ r * (ft m r * ft n r) + vN m + vN n -/ ring
    have f : RR σ n m = RR σ m n := by
      rcases s with rfl|rfl <;> simp [RR, Fin.sum_univ_three, sv, axR, abs_sub_comm (xN n 0), abs_sub_comm (xN n 1), abs_sub_comm (xN n 2) (xN m 2)] <;> ring_nf
    rw [e, f, add_comm (AN n), add_comm (bd n)]; /-> ⊢ Le (KK σ m n) (RR σ m n) (↑(AN m + AN n - LN) / 65536) ∧ (bd m + bd n ≠ 0 → KK σ m n ≤ 0) -/ exact this G F s b a (by omega)
  --> o : m ≤ n
  have h := pchk_pos F a o
  --> h : 0 < pchk n m
  have e : ∀ r, ft n r*ft m r = (FN n r*FN m r:ℝ)/2^26 - (FN n r:ℝ)/2048 - (FN m r:ℝ)/2048+16 := fun r => by unfold ft; /-> r : ℕ  ⊢ (↑(FN n r) / 8192 - 4) * (↑(FN m r) / 8192 - 4) = ↑(FN n r) * ↑(FN m r) / 2 ^ 26 - ↑(FN n r) / 2048 - ↑(FN m r) / 2048 + 16 -/ ring
  have k : KK σ n m = ∑ r ∈ range 40, ft n r*ft m r + σ*∑ r ∈ range 24, ft n (40+r)*ft m (40+r)+vN n+vN m := by
    rw [KK, sum_range_add _ 40 24, mul_sum, sum_congr (s₁ := range 40) rfl fun r h => by rw [wr, if_pos (mem_range.1 h), one_mul]]; /-> ⊢ ∑ r ∈ range 40, ft n r * ft m r + ∑ x ∈ range 24, wr σ (40 + x) * (ft n (40 + x) * ft m (40 + x)) + vN n + vN m = ∑ r ∈ range 40, ft n r * ft m r + ∑ i ∈ range 24, σ * (ft n (40 + i) * ft m (40 + i)) + vN n + vN m -/ simp [wr]
  simp only [e, sum_add_distrib, sum_sub_distrib, ← sum_div, sum_const, card_range, nsmul_eq_mul, vN] at k
  --> k : KK σ n m = (∑ i ∈ range 40, ↑(FN n i) * ↑(FN m i)) / 2 ^ 26 - (∑ i ∈ range 40, ↑(FN n i)) / 2048 - (∑ i ∈ range 40, ↑(FN m i)) / 2048 + ↑40 * 16 + σ * ((∑ i ∈ range 24, ↑(FN n (40 + i)) * ↑(FN m (40 + i))) / 2 ^ 26 - (∑ i ∈ range 24, ↑(FN n (40 + i))) / 2048 - (∑ i ∈ range 24, ↑(FN m (40 + i))) / 2048 + ↑24 * 16) + (↑(VN n) / 1048576 - 64) + (↑(VN m) / 1048576 - 64)
  have x (k : Fin 3) : axR n m k (xN n k-xN m k) ≤ _ := ax_le (a := XN n k) (b := XN m k) (by simp only [xN, TG, XN]; /-> k : Fin 3  ⊢ ↑(TI (↑k) (nc n ↑k)) - ↑(TI (↑k) (nc m ↑k)) = 1000 * (↑(TI (↑k) (nc n ↑k)) / 1000 - 70 - (↑(TI (↑k) (nc m ↑k)) / 1000 - 70)) -/ ring)
  --> x : ∀ (k : Fin 3), axR n m (↑k) (xN n k - xN m k) ≤ ↑(axr n m (↑k) (ndist (XN n ↑k) (XN m ↑k))) / 1000000
  have y : axR n m 2 (xN n 2+xN m 2) ≤ _ := ax_le (a := XN n 2+XN m 2) (b := 140000) (by simp [xN, TG, XN]; /-> ⊢ ↑(TI 2 (nc n 2)) + ↑(TI 2 (nc m 2)) - 140000 = 1000 * (↑(TI 2 (nc n 2)) / 1000 - 70 + (↑(TI 2 (nc m 2)) / 1000 - 70)) -/ ring)
  --> y : axR n m 2 (xN n 2 + xN m 2) ≤ ↑(axr n m 2 (ndist (XN n 2 + XN m 2) 140000)) / 1000000
  simp [Fin.forall_fin_succ] at x
  --> x : axR n m 0 (xN n 0 - xN m 0) ≤ ↑(axr n m 0 (ndist (XN n 0) (XN m 0))) / 1000000 ∧ axR n m 1 (xN n 1 - xN m 1) ≤ ↑(axr n m 1 (ndist (XN n 1) (XN m 1))) / 1000000 ∧ axR n m 2 (xN n 2 - xN m 2) ≤ ↑(axr n m 2 (ndist (XN n 2) (XN m 2))) / 1000000
  rcases s with rfl|rfl
  --> k : KK 1 n m = … + 1 * … + (↑(VN n) / 1048576 - 64) + (↑(VN m) / 1048576 - 64)
  --> ⊢ Le (KK 1 n m) (RR 1 n m) (↑(AN n + AN m - LN) / 65536) ∧ (bd n + bd m ≠ 0 → KK 1 n m ≤ 0)
  · refine pok_ok (Nat.pos_of_mul_pos_right h) ?_ (by simp [RR, Fin.sum_univ_three, sv]; /-> ⊢ ↑(EP n) / 1000000 + ↑(EP m) / 1000000 + (axR n m 0 (xN n 0 - xN m 0) + axR n m 1 (xN n 1 - xN m 1) + axR n m 2 (xN n 2 - xN m 2)) ≤ (↑(EP n) + ↑(EP m) + ↑(axr n m 0 (ndist (XN n 0) (XN m 0))) + ↑(axr n m 1 (ndist (XN n 1) (XN m 1))) + ↑(axr n m 2 (ndist (XN n 2) (XN m 2)))) / 1000000 -/ linarith)
    --> ⊢ KK 1 n m * 2 ^ 26 + 2 ^ 41 + 2 ^ 33 ≤ ↑(∑ r ∈ range 40, FN n r * FN m r + ∑ r ∈ range 24, FN n (40 + r) * FN m (40 + r) + CP n + CP m)
    have c (n) : _ ≤ (CP n:ℝ) := csub _ _
    --> c : ∀ (n : ℕ), ↑(2 ^ 40 + 32 * 2 ^ 30 + VN n * 64) - ↑(32768 * (∑ r ∈ range 40, FN n r + ∑ r ∈ range 24, FN n (40 + r))) ≤ ↑(CP n)
    push_cast at c k ⊢; /-> k : KK 1 n m = … + 40 * 16 + 1 * (… + 24 * 16) + (↑(VN n) / 1048576 - 64) + (↑(VN m) / 1048576 - 64);  c : ∀ (n : ℕ), 1133871366144 + ↑(VN n) * 64 - 32768 * (∑ x ∈ range 40, ↑(FN n x) + ∑ x ∈ range 24, ↑(FN n (40 + x))) ≤ ↑(CP n)  ⊢ KK 1 n m * 2 ^ 26 + 2 ^ 41 + 2 ^ 33 ≤ ∑ x ∈ range 40, ↑(FN n x) * ↑(FN m x) + ∑ x ∈ range 24, ↑(FN n (40 + x)) * ↑(FN m (40 + x)) + ↑(CP n) + ↑(CP m) -/ linarith [c n, c m]
  --> k : KK (-1) n m = … + -1 * … + (↑(VN n) / 1048576 - 64) + (↑(VN m) / 1048576 - 64)
  --> ⊢ Le (KK (-1) n m) (RR (-1) n m) (↑(AN n + AN m - LN) / 65536) ∧ (bd n + bd m ≠ 0 → KK (-1) n m ≤ 0)
  · refine pok_ok (Nat.pos_of_mul_pos_left h) (le_trans ?_ (csub _ _)) (by simp [RR, Fin.sum_univ_three, sv]; /-> ⊢ ↑(EP n) / 1000000 + ↑(EP m) / 1000000 + (axR n m 0 (xN n 0 - xN m 0) + axR n m 1 (xN n 1 - xN m 1) + axR n m 2 (xN n 2 + xN m 2)) ≤ (↑(EP n) + ↑(EP m) + ↑(axr n m 0 (ndist (XN n 0) (XN m 0))) + ↑(axr n m 1 (ndist (XN n 1) (XN m 1))) + ↑(axr n m 2 (ndist (XN n 2 + XN m 2) 140000))) / 1000000 -/ linarith)
    --> ⊢ KK (-1) n m * 2 ^ 26 + 2 ^ 41 + 2 ^ 33 ≤ ↑(∑ r ∈ range 40, FN n r * FN m r + CM n + CM m) - ↑(∑ r ∈ range 24, FN n (40 + r) * FN m (40 + r))
    have c (n) : _ ≤ (CM n:ℝ) := csub _ _
    --> c : ∀ (n : ℕ), ↑(2 ^ 40 + 8 * 2 ^ 30 + VN n * 64 + 32768 * ∑ r ∈ range 24, FN n (40 + r)) - ↑(32768 * ∑ r ∈ range 40, FN n r) ≤ ↑(CM n)
    push_cast at c k ⊢; /-> k : KK (-1) n m = … + 40 * 16 + -1 * (… + 24 * 16) + (↑(VN n) / 1048576 - 64) + (↑(VN m) / 1048576 - 64);  c : ∀ (n : ℕ), 1108101562368 + ↑(VN n) * 64 + 32768 * ∑ x ∈ range 24, ↑(FN n (40 + x)) - 32768 * ∑ x ∈ range 40, ↑(FN n x) ≤ ↑(CM n)  ⊢ … ≤ ∑ x ∈ range 40, ↑(FN n x) * ↑(FN m x) + ↑(CM n) + ↑(CM m) - ∑ x ∈ range 24, ↑(FN n (40 + x)) * ↑(FN m (40 + x)) -/ linarith [c n, c m]
def Kt (σ n m) := sN n*sN m*KK σ n m
def BB (a b : ℝ) := (1-lam*a)*b+a
lemma node (s : Sg σ) {n m} (a : n < 182457) (b : m < 182457) {z} (h : z ≤ RR σ n m) : Le (Kt σ n m) z (BB (sN n) (sN m)) := by
  have := mul_le_mul_of_nonneg_left ((node0 G F s a b).1.mono (by positivity) h) (mul_pos (s_pos G a) (s_pos G b)).le
  --> this : sN n * sN m * (KK σ n m * √z) ≤ sN n * sN m * (↑(AN n + AN m - LN) / 65536)
  rw [← mul_assoc] at this; refine this.trans_eq ?_
  --> this : sN n * sN m * KK σ n m * √z ≤ sN n * sN m * (↑(AN n + AN m - LN) / 65536)
  --> ⊢ sN n * sN m * (↑(AN n + AN m - LN) / 65536) = BB (sN n) (sN m)
  have := A_pos G a; have := A_pos G b
  --> this✝ : 0 < ↑(AN n);  this : 0 < ↑(AN m)
  rw [Nat.cast_sub (le_add_right (G.2.2.1 n a).1)]; unfold BB sN lam; push_cast; field_simp; /-> ⊢ ↑(AN n) + ↑(AN m) - ↑LN = ↑(AN n) - ↑LN + ↑(AN m) -/ ring
def ga (c : ℕ) : V3 := fun k => GA c k/8192
lemma sl3 {c} (h : c < 172032) {a} (p : 0 < a) (q : a ≤ 1/lam) : Sl3 (ga c) fun i j k => BB a (sN (cn c i j k)) := by
  intro i hi j hj
  --> i : ℕ;  hi : i < 2;  j : ℕ;  hj : j < 2
  --> ⊢ Sl (ga c 0) ((fun i j k => BB a (sN (cn c i j k))) 0 i j) ((fun i j k => BB a (sN (cn c i j k))) 1 i j) ∧ Sl (ga c 1) ((fun i j k => BB a (sN (cn c i j k))) i 0 j) ((fun i j k => BB a (sN (cn c i j k))) i 1 j) ∧ Sl (ga c 2) ((fun i j k => BB a (sN (cn c i j k))) i j 0) ((fun i j k => BB a (sN (cn c i j k))) i j 1)
  have k {x y g} (h : slo x y g = 1) (x0 : 0 < x) (y0 : 0 < y) (g0 : 0 ≤ g) : Sl g (BB a x) (BB a y) :=
    Sl.aff ⟨x0, y0, by by_contra n; simp only [slo, if_neg n] at h; omega⟩ g0 (by linarith [(le_div_iff₀ G.2.2.2.1.1).1 q]) p
  obtain ⟨x, y, z⟩ := F.2.1 c h i hi j hj
  --> x : slo (sN (cn c 0 i j)) (sN (cn c 1 i j)) (↑(GA c 0) / 8192) = 1
  --> y : slo (sN (cn c i 0 j)) (sN (cn c i 1 j)) (↑(GA c 1) / 8192) = 1
  --> z : slo (sN (cn c i j 0)) (sN (cn c i j 1)) (↑(GA c 2) / 8192) = 1
  refine ⟨k x ?_ ?_ (by unfold ga; positivity), k y ?_ ?_ (by unfold ga; positivity), k z ?_ ?_ (by unfold ga; positivity)⟩ <;> apply sc_pos G h <;> omega
omit G F in lemma xN_cn {c} (h : c < 172032) : Co fun i j k => Un ![(i:ℝ),j,k] ∧ ∀ l, xN (cn c i j k) l = cL c l+cH c l*![(i:ℝ),j,k] l := by
  intro i a j b k d
  --> i : ℕ;  a : i < 2;  j : ℕ;  b : j < 2;  k : ℕ;  d : k < 2
  --> ⊢ Un ![↑i, ↑j, ↑k] ∧ ∀ (l : Fin 3), xN (cn c i j k) l = cL c l + cH c l * ![↑i, ↑j, ↑k] l
  obtain ⟨_, x, y, z⟩ := cn_ok h i a j b k d
  --> left✝ : cn c i j k < 182457;  x : nc (cn c i j k) 0 = cc c 0 + i;  y : nc (cn c i j k) 1 = cc c 1 + j
  --> z : nc (cn c i j k) 2 = cc c 2 + k
  have e (l) {i} (h : i < 2) : TG l (cc c l+i) = clo c l+ch c l*i := by interval_cases i <;> simp [clo, ch]
  refine ⟨fun l => by fin_cases l <;> simp <;> omega, fun l => ?_⟩
  --> l : Fin 3
  fin_cases l <;> simp [xN, x, y, z, e _ a, e _ b, e _ d, cL, cH]
lemma cells (s : Sg σ) {c d t τ} (a : c < 172032) (b : d < 172032) (u : Un t) (v : Un τ) :
    Le (cT c t fun n => cT d τ (Kt σ n)) (∑ l, (cP c t l - sv σ l*cP d τ l)^2) (BB (cT d τ sN) (cT c t sN)) := by
  let D (l) := |cL c l+cH c l/2-sv σ l*(cL d l+cH d l/2)|+cH c l/2+cH d l/2
  have sl (l) : Sg (sv σ l) := by unfold sv; split_ifs; /-> h✝ : l = 2  ⊢ Sg σ -/ exacts [s, .inl rfl]
  have g0 (c l) : 0 ≤ ga c l := by unfold ga; /-> ⊢ 0 ≤ ↑(GA c ↑l) / 8192 -/ positivity
  have B (x t f) : tri t (fun i j k => BB x (f i j k)) = BB x (tri t f) := by simp only [BB, tri_add, tri_mul, tri_c]
  have W {c t} (a : c < 172032) (u : Un t) (l) : 0 ≤ cH c l*t l ∧ cH c l*t l ≤ cH c l := by
    have := H_pos G a l; have := u l; /-> this✝ : 0 < cH c l;  this : 0 ≤ t l ∧ t l ≤ 1 -/ constructor <;> nlinarith
  have D0 (l) : 0 ≤ D l := by have := H_pos G a l; have := H_pos G b l; /-> this✝ : 0 < cH c l;  this : 0 < cH d l -/ positivity
  have AB {x y z : ℝ} (h : x-y ≤ z ∧ y-x ≤ z) : |x| ≤ |y|+z := by linarith [abs_sub_abs_le_abs_sub x y, abs_sub_le_iff.2 h]
  have K := line3 (S := 0) (D := D) (d := fun l => cL c l-sv σ l*cP d τ l) (K := fun i j k => cT d τ (Kt σ (cn c i j k))) u le_rfl (H_pos G a) (g0 c) (fun l => by
    --> l : Fin 3  ⊢ |cL c l - sv σ l * (cP d τ).ofLp l + cH c l / 2| + cH c l / 2 ≤ D l
    have := W b v l
    --> this : 0 ≤ cH d l * τ l ∧ cH d l * τ l ≤ cH d l
    have := @AB (cL c l-sv σ l*cP d τ l+cH c l/2) (cL c l+cH c l/2-sv σ l*(cL d l+cH d l/2)) (cH d l/2) (by
      --> ⊢ … - (cL c l + cH c l / 2 - sv σ l * (cL d l + cH d l / 2)) ≤ cH d l / 2 ∧ cL c l + cH c l / 2 - sv σ l * (cL d l + cH d l / 2) - (cL c l - sv σ l * (cP d τ).ofLp l + cH c l / 2) ≤ cH d l / 2
      rcases sl l with e|e <;> rw [e, cP, Pt_ap] <;> constructor <;> linarith)
    --> this : |cL c l - sv σ l * (cP d τ).ofLp l + cH c l / 2| ≤ |cL c l + cH c l / 2 - sv σ l * (cL d l + cH d l / 2)| + cH d l / 2
    simp only [D]; linarith) (sl3 G F a (S_pos G (cP d τ)) (S_hi G _)) ?_
  --> K : Le (tri t fun i j k => cT d τ (Kt σ (cn c i j k))) (0 + ∑ l, (cL c l - sv σ l * (cP d τ).ofLp l + cH c l * t l) ^ 2) (tri t fun i j k => BB (Ip sN (cP d τ)) (sN (cn c i j k)))
  · rw [B, Ip_cell G b v, zero_add] at K
    --> K : Le … (∑ l, …) (BB (cT d τ sN) (tri t fun i j k => sN (cn c i j k)))
    convert K using 2 <;> first | rfl | (simp only [cP, Pt_ap]; ring)
  --> ⊢ Co fun i j k => Le (cT d τ (Kt σ (cn c i j k))) (0 + (∑ l, (cL c l - sv σ l * (cP d τ).ofLp l + cH c l * ![↑i, ↑j, ↑k] l) ^ 2 + ∑ l, (0.55 * cH c l ^ 2 + 2 * ga c l * cH c l * D l))) (BB (Ip sN (cP d τ)) (sN (cn c i j k)))
  intro i hi j hj k hk
  --> i : ℕ;  hi : i < 2;  j : ℕ;  hj : j < 2;  k : ℕ;  hk : k < 2
  --> ⊢ Le (cT d τ (Kt σ (cn c i j k))) (0 + (∑ l, (cL c l - sv σ l * (cP d τ).ofLp l + cH c l * ![↑i, ↑j, ↑k] l) ^ 2 + ∑ l, (0.55 * cH c l ^ 2 + 2 * ga c l * cH c l * D l))) (BB (Ip sN (cP d τ)) (sN (cn c i j k)))
  obtain ⟨un, xn⟩ := xN_cn a i hi j hj k hk
  --> un : Un ![↑i, ↑j, ↑k];  xn : ∀ (l : Fin 3), xN (cn c i j k) l = cL c l + cH c l * ![↑i, ↑j, ↑k] l
  have n1 := (cn_ok a i hi j hj k hk).1
  --> n1 : cn c i j k < 182457
  have n2 := F.1 c a i hi j hj k hk
  --> n2 : 0.55 * ∑ l ∈ range 3, ch c l ^ 2 ≤ ↑(EP (cn c i j k)) / 1000000 ∧ ∀ l < 3, ch c l ≤ ↑(HN (cn c i j k) l) / 1000 ∧ 2 * (↑(GA c l) / 8192) * ch c l ≤ ↑(DN (cn c i j k) l) / 64000
  beta_reduce
  generalize cn c i j k = n, ![(i:ℝ),j,k] = p at *
  --> n : ℕ;  p : Fin (Nat.succ 0).succ.succ → ℝ;  un : Un p
  --> xn : ∀ (l : Fin 3), xN n l = cL c l + cH c l * p l;  n1 : n < 182457
  --> n2 : 0.55 * ∑ l ∈ range 3, ch c l ^ 2 ≤ ↑(EP n) / 1000000 ∧ ∀ l < 3, ch c l ≤ ↑(HN n l) / 1000 ∧ 2 * (↑(GA c l) / 8192) * ch c l ≤ ↑(DN n l) / 64000
  --> ⊢ Le (cT d τ (Kt σ n)) (0 + (∑ l, (cL c l - sv σ l * (cP d τ).ofLp l + cH c l * p l) ^ 2 + …)) (BB (Ip sN (cP d τ)) (sN n))
  have K := line3 (S := ∑ l, (0.55*cH c l^2+2*ga c l*cH c l*D l)) (D := D) (d := fun l => cL d l-sv σ l*xN n l) (K := fun i j k => Kt σ n (cn d i j k)) v
    (sum_nonneg fun l _ => by have := H_pos G a l; have := g0 c l; have := D0 l; positivity) (H_pos G b) (g0 d) (fun l => by
    --> l : Fin 3  ⊢ |cL d l - sv σ l * xN n l + cH d l / 2| + cH d l / 2 ≤ D l
    have := W a un l
    --> this : 0 ≤ cH c l * p l ∧ cH c l * p l ≤ cH c l
    have := @AB (sv σ l*(cL d l-sv σ l*xN n l+cH d l/2)) (-(cL c l+cH c l/2-sv σ l*(cL d l+cH d l/2))) (cH c l/2) (by
      --> ⊢ sv σ l * (cL d l - sv σ l * xN n l + cH d l / 2) - -(cL c l + cH c l / 2 - sv σ l * (cL d l + cH d l / 2)) ≤ cH c l / 2 ∧ -(cL c l + cH c l / 2 - sv σ l * (cL d l + cH d l / 2)) - sv σ l * (cL d l - sv σ l * xN n l + cH d l / 2) ≤ cH c l / 2
      rcases sl l with e|e <;> rw [e, xn] <;> constructor <;> linarith)
    --> this : |sv σ l * (cL d l - sv σ l * xN n l + cH d l / 2)| ≤ |(-(cL c l + cH c l / 2 - sv σ l * (cL d l + cH d l / 2)))| + cH c l / 2
    rw [abs_neg, abs_mul, (abs_eq zero_le_one).2 (sl l)] at this
    --> this : 1 * |cL d l - sv σ l * xN n l + cH d l / 2| ≤ |cL c l + cH c l / 2 - sv σ l * (cL d l + cH d l / 2)| + cH c l / 2
    simp only [D]; linarith) (sl3 G F b (s_pos G n1) (s_bd G n1).2) ?_
  --> K : Le (tri τ fun i j k => Kt σ n (cn d i j k)) (∑ l, (0.55 * cH c l ^ 2 + 2 * ga c l * cH c l * D l) + ∑ l, (cL d l - sv σ l * xN n l + cH d l * τ l) ^ 2) (tri τ fun i j k => BB (sN n) (sN (cn d i j k)))
  · rw [B, add_comm] at K; rw [Ip_cell G b v, zero_add]
    --> K : Le … (… + ∑ l, (0.55 * cH c l ^ 2 + 2 * ga c l * cH c l * D l)) (BB (sN n) (tri τ fun i j k => sN (cn d i j k)))
    --> ⊢ Le (cT d τ (Kt σ n)) … (BB (cT d τ sN) (sN n))
    have e (x y) : BB x y = BB y x := by unfold BB; /-> ⊢ (1 - lam * x) * y + x = (1 - lam * y) * x + y -/ ring
    rw [e]; /-> ⊢ Le (cT d τ (Kt σ n)) … (BB (sN n) (cT d τ sN)) -/ convert K using 3 with l <;> first | rfl | (simp only [cP, Pt_ap, xn]; rcases sl l with e|e <;> rw [e] <;> ring)
  --> ⊢ Co fun i j k => Le (Kt σ n (cn d i j k)) (… + (∑ l, (cL d l - sv σ l * xN n l + cH d l * ![↑i, ↑j, ↑k] l) ^ 2 + ∑ l, (0.55 * cH d l ^ 2 + 2 * ga d l * cH d l * D l))) (BB (sN n) (sN (cn d i j k)))
  intro i hi j hj k hk
  --> hi✝ : i✝ < 2;  hj✝ : j✝ < 2;  hk✝ : k✝ < 2
  --> ⊢ Le (Kt σ n (cn d i j k)) (∑ l, (0.55 * cH c l ^ 2 + 2 * ga c l * cH c l * D l) + (∑ l, (cL d l - sv σ l * xN n l + cH d l * ![↑i, ↑j, ↑k] l) ^ 2 + ∑ l, (0.55 * cH d l ^ 2 + 2 * ga d l * cH d l * D l))) (BB (sN n) (sN (cn d i j k)))
  obtain ⟨um, xm⟩ := xN_cn b i hi j hj k hk
  --> um : Un ![↑i, ↑j, ↑k];  xm : ∀ (l : Fin 3), xN (cn d i j k) l = cL d l + cH d l * ![↑i, ↑j, ↑k] l
  have m2 := F.1 d b i hi j hj k hk
  --> m2 : 0.55 * ∑ l ∈ range 3, ch d l ^ 2 ≤ ↑(EP (cn d i j k)) / 1000000 ∧ ∀ l < 3, ch d l ≤ ↑(HN (cn d i j k) l) / 1000 ∧ 2 * (↑(GA d l) / 8192) * ch d l ≤ ↑(DN (cn d i j k) l) / 64000
  refine node G F s n1 (cn_ok b i hi j hj k hk).1 ?_
  --> ⊢ … + … ≤ RR σ n (cn d i j k)
  generalize cn d i j k = m, ![(i:ℝ),j,k] = q at *
  --> m : ℕ;  q : Fin (Nat.succ 0).succ.succ → ℝ;  um : Un q
  --> xm : ∀ (l : Fin 3), xN m l = cL d l + cH d l * q l
  --> m2 : 0.55 * ∑ l ∈ range 3, ch d l ^ 2 ≤ ↑(EP m) / 1000000 ∧ ∀ l < 3, ch d l ≤ ↑(HN m l) / 1000 ∧ 2 * (↑(GA d l) / 8192) * ch d l ≤ ↑(DN m l) / 64000
  --> ⊢ … + (∑ l, (cL d l - sv σ l * xN n l + cH d l * q l) ^ 2 + …) ≤ RR σ n m
  have K (l : Fin 3) : (cL d l-sv σ l*xN n l+cH d l*q l)^2+D l*(2*ga c l*cH c l+2*ga d l*cH d l) ≤ axR n m l (xN n l-sv σ l*xN m l) := by
    refine add_le_add (by rw [xm]; rcases sl l with e|e <;> rw [e] <;> linarith) (mul_le_mul_of_nonneg ?_ (add_le_add (n2.2 l l.2).2 (m2.2 l l.2).2) (D0 l) (by positivity))
    --> ⊢ D l ≤ |xN n l - sv σ l * xN m l| + ↑(HN n ↑l) / 1000 + ↑(HN m ↑l) / 1000
    have := W a un l; have := W b um l
    --> this✝ : 0 ≤ cH c l * p l ∧ cH c l * p l ≤ cH c l;  this : 0 ≤ cH d l * q l ∧ cH d l * q l ≤ cH d l
    have := @AB (cL c l+cH c l/2-sv σ l*(cL d l+cH d l/2)) (xN n l-sv σ l*xN m l) (cH c l/2+cH d l/2) (by
      --> ⊢ cL c l + cH c l / 2 - sv σ l * (cL d l + cH d l / 2) - (xN n l - sv σ l * xN m l) ≤ cH c l / 2 + cH d l / 2 ∧ xN n l - sv σ l * xN m l - (cL c l + cH c l / 2 - sv σ l * (cL d l + cH d l / 2)) ≤ cH c l / 2 + cH d l / 2
      rcases sl l with e|e <;> rw [e, xn, xm] <;> constructor <;> linarith)
    --> this : |cL c l + cH c l / 2 - sv σ l * (cL d l + cH d l / 2)| ≤ |xN n l - sv σ l * xN m l| + (cH c l / 2 + cH d l / 2)
    simp only [D, cH] at this ⊢; /-> this : |cL c l + ch c ↑l / 2 - sv σ l * (cL d l + ch d ↑l / 2)| ≤ |xN n l - sv σ l * xN m l| + (ch c ↑l / 2 + ch d ↑l / 2)  ⊢ |cL c l + ch c ↑l / 2 - sv σ l * (cL d l + ch d ↑l / 2)| + ch c ↑l / 2 + ch d ↑l / 2 ≤ … -/ linarith [(n2.2 l l.2).1, (m2.2 l l.2).1]
  have x := n2.1; have y := m2.1
  --> x : 0.55 * ∑ l ∈ range 3, ch c l ^ 2 ≤ ↑(EP n) / 1000000
  --> y : 0.55 * ∑ l ∈ range 3, ch d l ^ 2 ≤ ↑(EP m) / 1000000
  simp only [sum_range, RR, Fin.sum_univ_three, cH] at x y K ⊢
  --> K : ∀ (l : Fin 3), (cL d l - sv σ l * xN n l + ch d ↑l * q l) ^ 2 + D l * (2 * ga c l * ch c ↑l + 2 * ga d l * ch d ↑l) ≤ …
  --> x : 0.55 * (ch c ↑0 ^ 2 + ch c ↑1 ^ 2 + ch c ↑2 ^ 2) ≤ ↑(EP n) / 1000000
  --> y : 0.55 * (ch d ↑0 ^ 2 + ch d ↑1 ^ 2 + ch d ↑2 ^ 2) ≤ ↑(EP m) / 1000000  ⊢ (long)
  linarith [K 0, K 1, K 2]
def aa (x : Space) := (Ip sN x)⁻¹
def qq (x : Space) := Ip qN x*aa x
def sn (x : Space) : ℝ := if 0 ≤ x 2 then 1 else -1
lemma pts (x y : Space) : Ip (fun n => Ip (Kt (sn x*sn y) n) y) x*‖x-y‖ ≤ BB (Ip sN y) (Ip sN x) := by
  have s : Sg (sn x*sn y) := by unfold sn Sg; /-> ⊢ ((if 0 ≤ x.ofLp 2 then 1 else -1) * if 0 ≤ y.ofLp 2 then 1 else -1) = 1 ∨ ((if 0 ≤ x.ofLp 2 then 1 else -1) * if 0 ≤ y.ofLp 2 then 1 else -1) = -1 -/ split_ifs <;> simp
  by_cases o : Out x ∨ Out y
  --> o : Out x ∨ Out y
  · have k {n m} (a : n < 182457) (b : m < 182457) (h : bd n+bd m ≠ 0) : Kt (sn x*sn y) n m ≤ 0 :=
      mul_nonpos_of_nonneg_of_nonpos (mul_pos (s_pos G a) (s_pos G b)).le ((node0 G F s a b).2 h)
    refine (mul_nonpos_of_nonpos_of_nonneg ?_ (norm_nonneg _)).trans ?_
    --> ⊢ Ip (fun n => Ip (Kt (sn x * sn y) n) y) x ≤ 0
    · rw [← Ip_c 0 x, ← Ip_c 0 y]
      --> ⊢ Ip (fun n => Ip (Kt (sn x * sn y) n) y) x ≤ Ip (fun x => Ip (fun x => 0) y) x
      rcases o with o|o
      --> o : Out x
      · exact Ip_out G o fun n a _ => Ip_mono G y fun m b => k a b (by omega)
      --> o : Out y
      · exact Ip_mono G x fun n a => Ip_out G o fun m b _ => k a b (by omega)
    --> ⊢ 0 ≤ BB (Ip sN y) (Ip sN x)
    · unfold BB; /-> ⊢ 0 ≤ (1 - lam * Ip sN y) * Ip sN x + Ip sN y -/ nlinarith [(le_div_iff₀ G.2.2.2.1.1).1 (S_hi G y), S_pos G x, S_pos G y]
  --> o : ¬(Out x ∨ Out y)
  have E {x} (o : ¬Out x) : ∃ c < 172032, ∃ t, Un t ∧ (∀ f, Ip f x = cT c t f) ∧ ∀ l, cP c t l = sv (sn x) l*x l := by
    by_cases z : 0 ≤ x 2
    --> z : 0 ≤ x.ofLp 2
    · obtain ⟨c, a, m⟩ := cell_ex G o z
      --> c : ℕ;  a : c < 172032;  m : x ∈ cell c
      obtain ⟨t, u, e⟩ := bx_ex (H_pos G a) m
      --> t : V3;  u : Un t;  e : x = Pt (cL c) (cH c) t
      exact ⟨c, a, t, u, e ▸ Ip_cell G a u, by simp [cP, ← e, sv, sn, z]⟩
    --> z : ¬0 ≤ x.ofLp 2
    · obtain ⟨c, a, m⟩ := cell_ex G (x := rf x) (fun ⟨k, a⟩ => o ⟨k, by fin_cases k <;> simpa [rf_ap] using a⟩) (by simp [rf_ap]; /-> ⊢ x.ofLp 2 ≤ 0 -/ linarith)
      --> c : ℕ;  a : c < 172032;  m : rf x ∈ cell c
      obtain ⟨t, u, e⟩ := bx_ex (H_pos G a) m
      --> t : V3;  u : Un t;  e : rf x = Pt (cL c) (cH c) t
      exact ⟨c, a, t, u, fun f => by rw [← Ip_rf, e]; exact Ip_cell G a u f, fun l => by fin_cases l <;> simp [cP, ← e, sv, sn, z, rf_ap]⟩
  obtain ⟨c, a, t, u, e, p⟩ := E (not_or.1 o).1
  --> c : ℕ;  a : c < 172032;  t : V3;  u : Un t;  e : ∀ (f : ℕ → ℝ), Ip f x = cT c t f
  --> p : ∀ (l : Fin 3), (cP c t).ofLp l = sv (sn x) l * x.ofLp l
  obtain ⟨d, b, τ, v, f, q⟩ := E (not_or.1 o).2
  --> d : ℕ;  b : d < 172032;  τ : V3;  v : Un τ;  f : ∀ (f : ℕ → ℝ), Ip f y = cT d τ f
  --> q : ∀ (l : Fin 3), (cP d τ).ofLp l = sv (sn y) l * y.ofLp l
  simp only [e, f]
  --> ⊢ (cT c t fun n => cT d τ (Kt (sn x * sn y) n)) * ‖x - y‖ ≤ BB (cT d τ sN) (cT c t sN)
  refine le_trans (le_of_eq (congrArg _ ?_)) (cells G F s a b u v)
  --> ⊢ ‖x - y‖ = √(∑ l, ((cP c t).ofLp l - sv (sn x * sn y) l * (cP d τ).ofLp l) ^ 2)
  rw [← Real.sqrt_sq (norm_nonneg _), nsq]; congr 1
  --> ⊢ (x.ofLp 0 - y.ofLp 0) ^ 2 + (x.ofLp 1 - y.ofLp 1) ^ 2 + (x.ofLp 2 - y.ofLp 2) ^ 2 = ∑ l, …
  simp [p, q, Fin.sum_univ_three, sv, sn]; /-> ⊢ (x.ofLp 2 - y.ofLp 2) ^ 2 = ((if 0 ≤ x.ofLp 2 then x.ofLp 2 else -x.ofLp 2) - if 0 ≤ y.ofLp 2 then if 0 ≤ y.ofLp 2 then if 0 ≤ x.ofLp 2 then y.ofLp 2 else -y.ofLp 2 else -if 0 ≤ x.ofLp 2 then y.ofLp 2 else -y.ofLp 2 else -if 0 ≤ y.ofLp 2 then if 0 ≤ x.ofLp 2 then y.ofLp 2 else -y.ofLp 2 else -if 0 ≤ x.ofLp 2 then y.ofLp 2 else -y.ofLp 2) ^ 2 -/ split_ifs <;> ring
def Ft (r : ℕ) (x : Space) := Ip (fun n => sN n*ft n r) x
def Vt (x : Space) := Ip (fun n => sN n*vN n) x
def Fx (r : ℕ) (x : Space) := wr (sn x) r*Ft r x*aa x
lemma two {x y : Space} (h : x ≠ y) : ∑ r ∈ range 64, Fx r x*Fx r y+Vt x*aa x+Vt y*aa y ≤ (aa x+aa y-lam)/‖x-y‖ := by
  have k := pts G F x y
  --> k : Ip (fun n => Ip (Kt (sn x * sn y) n) y) x * ‖x - y‖ ≤ BB (Ip sN y) (Ip sN x)
  have e (σ n m) : Kt σ n m = ∑ r ∈ range 64, wr σ r*((sN n*ft n r)*(sN m*ft m r))+sN n*vN n*sN m+sN n*(sN m*vN m) := by
    simp only [Kt, KK, mul_add, mul_sum]; congr 1; congr 1; /-> ⊢ ∑ i ∈ range 64, sN n * sN m * (wr σ i * (ft n i * ft m i)) = … -/ exact sum_congr rfl fun _ _ => by ring
    --> ⊢ sN n * sN m * vN n = sN n * vN n * sN m
    all_goals ring
  have e (σ) : Ip (fun n => Ip (Kt σ n) y) x = ∑ r ∈ range 64, wr σ r*(Ft r x*Ft r y)+Vt x*Ip sN y+Ip sN x*Vt y := by
    obtain ⟨c, _, t, _, p⟩ := Ip_ex G x
    --> c : ℕ;  left✝¹ : c < 172032;  t : V3;  left✝ : Un t;  p : ∀ (f : ℕ → ℝ), Ip f x = cT c t f
    obtain ⟨d, _, τ, _, q⟩ := Ip_ex G y
    --> d : ℕ;  left✝¹ : d < 172032;  τ : V3;  left✝ : Un τ;  q : ∀ (f : ℕ → ℝ), Ip f y = cT d τ f
    simp only [Ft, Vt, p, q, cT, e, tri_add, tri_sum, tri_mul, tri_mulr]
  have f (r) : Fx r x*Fx r y = aa x*aa y*(wr (sn x*sn y) r*(Ft r x*Ft r y)) := by unfold Fx wr; /-> ⊢ (if r < 40 then 1 else sn x) * Ft r x * aa x * ((if r < 40 then 1 else sn y) * Ft r y * aa y) = aa x * aa y * ((if r < 40 then 1 else sn x * sn y) * (Ft r x * Ft r y)) -/ split_ifs <;> ring
  rw [e, BB] at k
  --> k : (∑ r ∈ range 64, wr (sn x * sn y) r * (Ft r x * Ft r y) + Vt x * Ip sN y + Ip sN x * Vt y) * ‖x - y‖ ≤ (1 - lam * Ip sN y) * Ip sN x + Ip sN y
  rw [le_div_iff₀ (norm_sub_pos_iff.2 h)]; simp only [f, ← mul_sum, aa]
  --> ⊢ ((Ip sN x)⁻¹ * (Ip sN y)⁻¹ * ∑ i ∈ range 64, wr (sn x * sn y) i * (Ft i x * Ft i y) + Vt x * (Ip sN x)⁻¹ + Vt y * (Ip sN y)⁻¹) * ‖x - y‖ ≤ (Ip sN x)⁻¹ + (Ip sN y)⁻¹ - lam
  have := S_pos G x; have := S_pos G y
  --> this✝ : 0 < Ip sN x;  this : 0 < Ip sN y
  generalize ∑ r ∈ range 64, wr (sn x*sn y) r*(Ft r x*Ft r y) = w at *
  --> w : ℝ;  k : (w + Vt x * Ip sN y + Ip sN x * Vt y) * ‖x - y‖ ≤ (1 - lam * Ip sN y) * Ip sN x + Ip sN y
  --> ⊢ ((Ip sN x)⁻¹ * (Ip sN y)⁻¹ * w + Vt x * (Ip sN x)⁻¹ + Vt y * (Ip sN y)⁻¹) * ‖x - y‖ ≤ (Ip sN x)⁻¹ + (Ip sN y)⁻¹ - lam
  field_simp; /-> ⊢ (w + Ip sN y * Vt x + Ip sN x * Vt y) * ‖x - y‖ ≤ Ip sN y + Ip sN x - Ip sN x * Ip sN y * lam -/ linarith
omit F in lemma q_le (x) : qq x ≤ 13*(Vt x*aa x)-(∑ r ∈ range 64, Fx r x*Fx r x)/2 := by
  have s := S_pos G x
  --> s : 0 < Ip sN x
  have k : Ip qN x ≤ 13*Vt x-(∑ r ∈ range 64, Ft r x^2/Ip sN x)/2 := by
    obtain ⟨c, a, t, u, p⟩ := Ip_ex G x
    --> c : ℕ;  a : c < 172032;  t : V3;  u : Un t;  p : ∀ (f : ℕ → ℝ), Ip f x = cT c t f
    simp only [Ft, Vt, p, cT]
    --> ⊢ (tri t fun i j k => qN (cn c i j k)) ≤ (13 * tri t fun i j k => sN (cn c i j k) * vN (cn c i j k)) - (∑ x ∈ range 64, (tri t fun i j k => sN (cn c i j k) * ft (cn c i j k) x) ^ 2 / tri t fun i j k => sN (cn c i j k)) / 2
    have := sum_le_sum (s := range 64) fun r _ => tri_cs u (sc_pos G a) fun i j k => sN (cn c i j k)*ft (cn c i j k) r
    --> this : (∑ i ∈ range 64, (tri t fun i_1 j k => sN (cn c i_1 j k) * ft (cn c i_1 j k) i) ^ 2 / tri t fun i j k => sN (cn c i j k)) ≤ ∑ i ∈ range 64, tri t fun i_1 j k => (sN (cn c i_1 j k) * ft (cn c i_1 j k) i) ^ 2 / sN (cn c i_1 j k)
    have e (a b : ℝ) : (a*b)^2/a = a*b^2 := by by_cases h : a = 0; simp [h]; /-> h : ¬a = 0 -/ field_simp
    simp only [e] at this
    --> this : … ≤ ∑ x ∈ range 64, tri t fun i j k => sN (cn c i j k) * ft (cn c i j k) x ^ 2
    simp only [qN, mul_sub, mul_left_comm _ (13:ℝ), ← mul_div_assoc, mul_sum, tri_sub, tri_mul, tri_div, tri_sum]; /-> ⊢ … - (∑ r ∈ range 64, tri t fun i j k => sN (cn c i j k) * ft (cn c i j k) r ^ 2) / 2 ≤ (13 * tri t fun i j k => sN (cn c i j k) * vN (cn c i j k)) - … -/ linarith
  have f (r) : Fx r x*Fx r x = Ft r x^2/Ip sN x*aa x := by unfold Fx wr sn aa; /-> ⊢ (if r < 40 then 1 else if 0 ≤ x.ofLp 2 then 1 else -1) * Ft r x * (Ip sN x)⁻¹ * ((if r < 40 then 1 else if 0 ≤ x.ofLp 2 then 1 else -1) * Ft r x * (Ip sN x)⁻¹) = Ft r x ^ 2 / Ip sN x * (Ip sN x)⁻¹ -/ split_ifs <;> ring
  simp only [f, ← sum_mul, qq, aa]; /-> ⊢ Ip qN x * (Ip sN x)⁻¹ ≤ 13 * (Vt x * (Ip sN x)⁻¹) - (∑ i ∈ range 64, Ft i x ^ 2 / Ip sN x) * (Ip sN x)⁻¹ / 2 -/ linarith [mul_le_mul_of_nonneg_right k (inv_pos.2 s).le]
lemma pair (x : Config 14) (h : ∀ i j, i ≠ j → x i ≠ x j) : ∑ i, qq (x i) ≤ ∑ i, (aa (x i)-lam/2)*∑ j, 1/‖x i-x j‖ := by
  have k (i j) : ∑ r ∈ range 64, Fx r (x i)*Fx r (x j)+Vt (x i)*aa (x i)+Vt (x j)*aa (x j) ≤
      (aa (x i)-lam/2)*(1/‖x i-x j‖)+(aa (x j)-lam/2)*(1/‖x j-x i‖)+if i = j then 28*(Vt (x i)*aa (x i))-2*qq (x i) else 0 := by
    split_ifs with e
    --> e : i = j  ⊢ … ≤ … + (28 * (Vt (x i) * aa (x i)) - 2 * qq (x i))
    · simp [e]; /-> ⊢ ∑ x_1 ∈ range 64, Fx x_1 (x j) * Fx x_1 (x j) + Vt (x j) * aa (x j) + Vt (x j) * aa (x j) ≤ 28 * (Vt (x j) * aa (x j)) - 2 * qq (x j) -/ linarith [q_le G (x j)]
    --> e : ¬i = j
    --> ⊢ ∑ r ∈ range 64, Fx r (x i) * Fx r (x j) + Vt (x i) * aa (x i) + Vt (x j) * aa (x j) ≤ (aa (x i) - lam / 2) * (1 / ‖x i - x j‖) + (aa (x j) - lam / 2) * (1 / ‖x j - x i‖) + 0
    · exact (two G F (h i j e)).trans_eq (by rw [norm_sub_rev (x j)]; /-> ⊢ (aa (x i) + aa (x j) - lam) / ‖x i - x j‖ = … + (aa (x j) - lam / 2) * (1 / ‖x i - x j‖) + 0 -/ ring)
  have k := sum_le_sum (s := univ) fun i _ => sum_le_sum (s := univ) fun j _ => k i j
  --> k : ∑ i, ∑ i_1, (∑ r ∈ range 64, Fx r (x i) * Fx r (x i_1) + Vt (x i) * aa (x i) + Vt (x i_1) * aa (x i_1)) ≤ ∑ i, ∑ i_1, ((aa (x i) - lam / 2) * (1 / ‖x i - x i_1‖) + (aa (x i_1) - lam / 2) * (1 / ‖x i_1 - x i‖) + if i = i_1 then … else 0)
  have p : 0 ≤ ∑ i, ∑ j, ∑ r ∈ range 64, Fx r (x i)*Fx r (x j) := by
    simp only [sum_comm (t := range 64) (s := (univ : Finset (Fin 14))), ← sum_mul_sum]; /-> ⊢ 0 ≤ ∑ x_1 ∈ range 64, (∑ i, Fx x_1 (x i)) * ∑ i, Fx x_1 (x i) -/ exact sum_nonneg fun _ _ => mul_self_nonneg _
  simp only [sum_add_distrib] at k
  --> k : ∑ x_1, ∑ x_2, ∑ r ∈ range 64, Fx r (x x_1) * Fx r (x x_2) + ∑ x_1, ∑ x_2, Vt (x x_1) * aa (x x_1) + ∑ x_1, ∑ x_2, Vt (x x_2) * aa (x x_2) ≤ ∑ x_1, ∑ x_2, (aa (x x_1) - lam / 2) * (1 / ‖x x_1 - x x_2‖) + ∑ x_1, ∑ x_2, (aa (x x_2) - lam / 2) * (1 / ‖x x_2 - x x_1‖) + ∑ x_1, ∑ x_2, if x_1 = x_2 then 28 * (Vt (x x_1) * aa (x x_1)) - 2 * qq (x x_1) else 0
  rw [sum_comm (f := fun i j => (aa (x j)-lam/2)*(1/‖x j-x i‖))] at k
  --> k : … ≤ … + ∑ y, ∑ x_1, (aa (x y) - lam / 2) * (1 / ‖x y - x x_1‖) + …
  simp only [sum_ite_eq, mem_univ, if_true, sum_sub_distrib, sum_const, card_univ, Fintype.card_fin, nsmul_eq_mul, ← mul_sum] at k
  --> k : … + ↑14 * ∑ i, Vt (x i) * aa (x i) + ↑14 * ∑ i, Vt (x i) * aa (x i) ≤ ∑ x_1, (aa (x x_1) - lam / 2) * ∑ i, 1 / ‖x x_1 - x i‖ + ∑ x_1, (aa (x x_1) - lam / 2) * ∑ i, 1 / ‖x x_1 - x i‖ + (28 * ∑ i, Vt (x i) * aa (x i) - 2 * ∑ i, qq (x i))
  push_cast at k; /-> k : … + 14 * ∑ i, Vt (x i) * aa (x i) + 14 * ∑ i, Vt (x i) * aa (x i) ≤ … -/ linarith
end EA
end
end

-- Module Cell
def Cell.Facts : Prop :=
  (∀ «a» : ℕ, «a» < (5 : ℕ) → (((0 : ℝ) < (Numerics.«r0» «a»)) ∧ (((Numerics.«r0» «a») < (1 : ℝ)) ∧ ((0 : ℝ) < (Numerics.«th» «a»))))) ∧
  (∀ «n» : ℕ, «n» < (182457 : ℕ) → (((Numerics.«bd» «n») = (0 : ℕ)) ∨ ((0.2 : ℝ) ≤ (Numerics.«uN» «n»)))) ∧
  (∀ «c» : ℕ, «c» < (172032 : ℕ) → (((0 : ℝ) ≤ (Numerics.«LA» «c»)) ∧ (((0 : ℝ) < (Numerics.«KA» «c»)) ∧ (((0 : ℝ) < (Numerics.«hC» «c»)) ∧ ((∀ «k» : ℕ, «k» < (3 : ℕ) → ((0 : ℝ) < (Numerics.«kC» «c» «k»))) ∧ (∀ «i» : ℕ, «i» < (5 : ℕ) → (∀ «j» : ℕ, «j» < (5 : ℕ) → (∀ «k» : ℕ, «k» < (5 : ℕ) → ((0 : ℝ) < (Numerics.«eC» «c» «i» «j» «k»)))))))))) ∧
  (((Numerics.«r0» (3 : ℕ)) = (Numerics.«r0» (4 : ℕ))) ∧ ((Numerics.«th» (3 : ℕ)) = (Numerics.«th» (4 : ℕ)))) ∧
  True
section

end

-- Module Many
section
noncomputable section
namespace EA
open QM Finset
def Vn (y : Space) : ℝ := (nuclei.map fun n => n.1 / ‖y - n.2‖).sum
@[fun_prop] lemma Vn_w : Weight Vn := by unfold Vn; fun_prop
lemma Vn_nn (y) : 0 ≤ Vn y := by simp only [Vn, nuclei, List.map, List.sum_cons, List.sum_nil]; /-> ⊢ 0 ≤ 3 / ‖y - !₂[-4.614, -64e-3, 0]‖ + (1 / ‖y - !₂[-0.883, 0.117, 0]‖ + (7 / ‖y - !₂[1.508, 0.233, 0]‖ + (1 / ‖y - !₂[2.085, -0.777, -1.54]‖ + (1 / ‖y - !₂[2.085, -0.777, 1.54]‖ + 0)))) -/ positivity
abbrev Mo (N) := molecule N 7 nuclei
def En (N) := (Mo N).groundEnergy
lemma atl (N) : AtLeast (Mo N) (En N) := (regular_molecule _ _ _).le_groundEnergy_iff.1 le_rfl
lemma pot_eq {N} (x : Config N) : (Mo N).potential x =
    (∑ i, ∑ j, 1/‖x i - x j‖)/2 - ∑ i, Vn (x i) + nuclearRepulsion nuclei := …  -- left out, as it's much like another proof
lemma pot_rem {N} (x : Config (N+1)) (i : Fin (N+1)) : (Mo (N+1)).potential x =
    (Mo N).potential (fun a => x (i.succAbove a)) - Vn (x i) + ∑ j, 1/‖x i - x j‖ := by
  simp only [pot_eq, Fin.sum_univ_succAbove _ i, sum_add_distrib, norm_sub_rev _ (x i)]
  simp; /-> ⊢ (∑ x_1, ‖x i - x (i.succAbove x_1)‖⁻¹ + (∑ x_1, ‖x i - x (i.succAbove x_1)‖⁻¹ + ∑ x_1, ∑ x_2, ‖x (i.succAbove x_1) - x (i.succAbove x_2)‖⁻¹)) / 2 - (Vn (x i) + ∑ i_1, Vn (x (i.succAbove i_1))) + nuclearRepulsion nuclei = (∑ x_1, ∑ x_2, ‖x (i.succAbove x_1) - x (i.succAbove x_2)‖⁻¹) / 2 - ∑ i_1, Vn (x (i.succAbove i_1)) + nuclearRepulsion nuclei - Vn (x i) + ∑ x_1, ‖x i - x (i.succAbove x_1)‖⁻¹ -/ ring
def ed {N} (E : ℝ) (ψ : Config N → ℝ) (x : Config N) : ℝ :=
  (∑ i, gradSqOf i ψ x)/2 + ((Mo N).potential x - E) * ψ x ^ 2
lemma ed_d {N} (E) {ψ : Config N → ℝ} (h : Trial ψ) : Decays (ed E ψ) := by unfold ed Mo; /-> ⊢ Decays fun x => (∑ i, gradSqOf i ψ x) / 2 + ((molecule N 7 nuclei).potential x - E) * ψ x ^ 2 -/ fun_prop
lemma ed_int {N} (E) {ψ : Config N → ℝ} (h : Trial ψ) : ∫ x, ed E ψ x = (Mo N).energy ψ - E * ∫ x, ψ x^2 := by
  rw [energy_eq (by unfold Mo; fun_prop) h]
  --> ⊢ ∫ (x : Config N), ed E ψ x = (∑ i, (∫ (x : Config N), gradSqOf i ψ x) / (2 * (Mo N).mass i) + ∫ (x : Fin N → Space), (Mo N).potential x * ψ x ^ 2) - E * ∫ (x : Config N), ψ x ^ 2
  have : Weight (Mo N).potential := (regular_molecule _ _ _).weight
  have this (i : Fin N) : Integrable (gradSqOf i ψ) := by fun_prop
  have : Integrable fun x => (Mo N).potential x * ψ x^2 := by unfold Mo; /-> ⊢ Integrable (fun x => (molecule N 7 nuclei).potential x * ψ x ^ 2) volume -/ fun_prop
  simp only [ed, sub_mul]
  --> ⊢ ∫ (x : Config N), (∑ i, gradSqOf i ψ x) / 2 + ((Mo N).potential x * ψ x ^ 2 - E * ψ x ^ 2) = …
  rw [integral_add (by fun_prop) (by exact this.sub (by fun_prop)), integral_sub this (by fun_prop)]
  --> ⊢ (∫ (a : Config N), (∑ i, gradSqOf i ψ a) / 2) + ((∫ (a : Fin N → Space), (Mo N).potential a * ψ a ^ 2) - ∫ (a : Fin N → Space), E * ψ a ^ 2) = …
  simp (disch := fun_prop) only [ed, Mo, sub_mul, integral_add, integral_sub, integral_div, integral_finsetSum, integral_const_mul]
  --> ⊢ (∑ i, ∫ (a : Config N), gradSqOf i ψ a) / 2 + ((∫ (a : Fin N → Space), (molecule N 7 nuclei).potential a * ψ a ^ 2) - E * ∫ (a : Fin N → Space), ψ a ^ 2) = (∑ x, (∫ (x_1 : Config N), gradSqOf x ψ x_1) / (2 * (molecule N 7 nuclei).mass x) + ∫ (a : Fin N → Space), (molecule N 7 nuclei).potential a * ψ a ^ 2) - E * ∫ (x : Config N), ψ x ^ 2
  simp [molecule, sum_div]; /-> ⊢ ∑ i, (∫ (a : Config N), gradSqOf i ψ a) / 2 + ((∫ (a : Fin N → Space), (coulomb nuclei a + nuclearRepulsion nuclei) * ψ a ^ 2) - E * ∫ (a : Fin N → Space), ψ a ^ 2) = (∑ x, … / 2 + ∫ (a : Fin N → Space), (coulomb nuclei a + nuclearRepulsion nuclei) * ψ a ^ 2) - E * ∫ (x : Config N), ψ x ^ 2 -/ ring
lemma ed_nn {N} {ψ : Config N → ℝ} (h : Trial ψ) (p : Pauli 7 ψ) : 0 ≤ ∫ x, ed (En N) ψ x := by
  rw [ed_int _ h]
  --> ⊢ 0 ≤ (Mo N).energy ψ - En N * ∫ (x : Config N), ψ x ^ 2
  linarith [(atl N).admits (by unfold Mo; fun_prop) ((smoothable_pauli 7).admits h p)]
lemma near (N) {ε : ℝ} (h : 0 < ε) : ∃ ψ : Config N → ℝ, Test ψ ∧ Pauli 7 ψ ∧ ∫ x, ψ x^2 = 1 ∧ ∫ x, ed (En N) ψ x < ε := by
  have := mt ((regular_molecule N 7 nuclei).le_groundEnergy_iff_states (E := En N+ε)).2 (by simpa [En] using h)
  --> this : ¬∀ (ψ : (Fin N → Space) → ℝ), (molecule N 7 nuclei).IsState ψ → En N + ε ≤ (molecule N 7 nuclei).energy ψ
  push Not at this
  --> this : ∃ ψ, (molecule N 7 nuclei).IsState ψ ∧ (molecule N 7 nuclei).energy ψ < En N + ε
  obtain ⟨ψ, ⟨a,b,c,d⟩, e⟩ := this
  --> ψ : (Fin N → Space) → ℝ;  e : (molecule N 7 nuclei).energy ψ < En N + ε;  a : ContDiff ℝ (↑⊤) ψ
  --> b : HasCompactSupport ψ;  c : (molecule N 7 nuclei).Allowed ψ;  d : ∫ (x : Fin N → Space), ψ x ^ 2 = 1
  exact ⟨ψ, ⟨a,b⟩, c, d, by rw [ed_int _ (Test.trial ⟨a,b⟩), d]; /-> ⊢ (Mo N).energy ψ - En N * 1 < ε -/ linarith⟩

def rem (ψ : Config 14 → ℝ) (i : Fin 14) (x : Config 14) : ℝ :=
  ed (En 14) ψ x - gradSqOf i ψ x/2 - (En 13 - En 14 - Vn (x i) + ∑ j, 1/‖x i - x j‖) * ψ x^2
lemma rem_d {ψ} (h : Test ψ) (i) : Decays (rem ψ i) := by unfold rem ed Mo; /-> ⊢ Decays fun x => (∑ i, gradSqOf i ψ x) / 2 + ((molecule 14 7 nuclei).potential x - En 14) * ψ x ^ 2 - gradSqOf i ψ x / 2 - (En 13 - En 14 - Vn (x i) + ∑ j, 1 / ‖x i - x j‖) * ψ x ^ 2 -/ fun_prop
lemma removal {ψ} (h : Test ψ) (p : Pauli 7 ψ) (i) {w : Space → ℝ} (hw : Slow w) (w0 : ∀ y, 0 ≤ w y) :
    0 ≤ ∫ x, w (x i) * rem ψ i x := by
  obtain ⟨σ, hσ⟩ : ∃ σ : Equiv.Perm (Fin 13), ∀ a b : Fin 13, (a.val < 7 ↔ b.val < 7) →
      ((i.succAbove (σ a)).val < 7 ↔ (i.succAbove (σ b)).val < 7) :=
    ⟨if i.val < 7 then Fin.revPerm else 1, by revert i; /-> ⊢ ∀ (i : Fin 14) (a b : Fin 13), (↑a < 7 ↔ ↑b < 7) → (↑(i.succAbove ((if ↑i < 7 then Fin.revPerm else 1) a)) < 7 ↔ ↑(i.succAbove ((if ↑i < 7 then Fin.revPerm else 1) b)) < 7) -/ decide +kernel⟩
  have he : Function.Injective fun a => i.succAbove (σ a) := Fin.succAbove_right_injective.comp σ.injective
  have hr := rem_d h i
  --> hr : Decays (rem ψ i)
  rw [← ((Slice.several _ he).fubini (by fun_prop)).2]
  --> ⊢ 0 ≤ ∫ (x : Config (13 + 1)), ∫ (y : Config 13), w ((Slice.several (fun a => i.succAbove (σ a)) he).put x y i) * rem ψ i ((Slice.several (fun a => i.succAbove (σ a)) he).put x y) ∂(Slice.several (fun a => i.succAbove (σ a)) he).rest
  refine integral_nonneg fun x => ?_
  --> x : Config (13 + 1)
  --> ⊢ 0 x ≤ ∫ (y : Config 13), w ((Slice.several (fun a => i.succAbove (σ a)) he).put x y i) * rem ψ i ((Slice.several (fun a => i.succAbove (σ a)) he).put x y)
  have hi (y) : (Slice.several _ he).put x y i = x i := by simp [Slice.put, Slice.several, Slice.one]
  --> hi : ∀ (y : Config 13), (Slice.several (fun a => i.succAbove (σ a)) he).put x y i = x i
  simp only [hi, integral_const_mul]
  --> ⊢ 0 x ≤ w (x i) * ∫ (a : Config 13), rem ψ i ((Slice.several (fun a => i.succAbove (σ a)) he).put x a)
  refine mul_nonneg (w0 _) ((ed_nn ((Slice.several _ he).test h x).trial (Slice.several_pauli he p x hσ)).trans_eq ?_)
  --> ⊢ ∫ (x_1 : Config 13), ed (En 13) (fun y => ψ (… x y)) x_1 = ∫ (a : Config 13), rem ψ i ((Slice.several (fun a => i.succAbove (σ a)) he).put x a)
  congr 1; funext y
  --> y : Config 13  ⊢ ed (En 13) … y = rem ψ i (… x y)
  simp only [rem, ed]
  rw [pot_rem _ i, Fin.sum_univ_succAbove (fun j => gradSqOf j ψ _) i,
    ← Equiv.sum_comp σ (fun a => gradSqOf (i.succAbove a) ψ _), ← molecule_potential_comp nuclei σ (fun a => (Slice.several _ he).put x y (i.succAbove a))]
  simp only [gradSqOf, Slice.pd_put _ h.differentiable, Slice.several_embed, Function.comp_def, Slice.several_put he]
  ring

lemma pd_sqrt_mul {E} [NormedAddCommGroup E] [NormedSpace ℝ E] {a u : E → ℝ} {x} (ha : DifferentiableAt ℝ a x)
    (hu : DifferentiableAt ℝ u x) (h : 0 < a x) (v) : pd v (fun y => √(a y) * u y) x ^ 2 =
    a x * pd v u x^2 + pd v a x * (u x * pd v u x) + pd v a x^2/(4*a x) * u x^2 := by
  rw [pd_mul (ha.sqrt h.ne') hu, pd_comp (Real.hasDerivAt_sqrt h.ne') ha]
  --> ⊢ (1 / (2 * √(a x)) * pd v a x * u x + √(a x) * pd v u x) ^ 2 = …
  have := Real.sqrt_pos.2 h
  --> this : 0 < √(a x)
  have e := Real.sq_sqrt h.le
  --> e : √(a x) ^ 2 = a x
  generalize √(a x) = g at *
  --> g : ℝ;  this : 0 < g;  e : g ^ 2 = a x  ⊢ (1 / (2 * g) * pd v a x * u x + g * pd v u x) ^ 2 = …
  rw [← e]; field_simp; /-> ⊢ (pd v a x * u x + 2 * g ^ 2 * pd v u x) ^ 2 * 4 = 2 ^ 2 * (g ^ 2 * pd v u x * (g ^ 2 * pd v u x + pd v a x * u x) * 4 + pd v a x ^ 2 * u x ^ 2) -/ ring

def cur (a : Space → ℝ) (ψ : Config 14 → ℝ) (i : Fin 14) (x : Config 14) : ℝ := ∑ k, pd (unit k) a (x i) * (ψ x * pd (unitOf i k) ψ x)
lemma cur_d {a ψ} (ha : Tempered a) (h : Test ψ) (i) : Decays (cur a ψ i) := by
  have this (k : Fin 3) : Slow (pd (unit k) a) := by fun_prop
  exact Rapid.decays (Rapid.sum _ fun k _ => Rapid.slow_mul (hf := by fun_prop) (hg := by fun_prop))
lemma statn {a : Space → ℝ} (ha : Tempered a) {A B : ℝ} (hA : ∀ y, a y ≤ A) (hB : ∀ y k, pd (unit k) a y^2 ≤ B)
    {ε : ℝ} (hε : 0 < ε) : ∃ C > 0, ∀ ψ, Test ψ → Pauli 7 ψ →
    0 ≤ ∫ x, ((C - ∑ i, a (x i)) * ed (En 14) ψ x - (∑ i, cur a ψ i x)/2 + 21*ε*ψ x^2) := by
  refine ⟨14*|A|+(|B|/ε+1), by positivity, fun ψ h p => ?_⟩
  --> ψ : (Fin 14 → Space) → ℝ;  h : Test ψ;  p : Pauli 7 ψ
  --> ⊢ 0 ≤ ∫ (x : Config 14), (14 * |A| + (|B| / ε + 1) - ∑ i, a (x i)) * ed (En 14) ψ x - (∑ i, cur a ψ i x) / 2 + 21 * ε * ψ x ^ 2
  set C := 14*|A|+(|B|/ε+1) with hC
  --> ⊢ 0 ≤ ∫ (x : Config 14), (C - ∑ i, a (x i)) * ed (En 14) ψ x - (∑ i, cur a ψ i x) / 2 + 21 * ε * ψ x ^ 2
  clear_value C
  have lo (x : Config 14) : |B|/ε+1 ≤ C - ∑ i, a (x i) := by
    have := sum_le_sum (s := univ) fun i _ => (hA (x i)).trans (le_abs_self A)
    --> this : ∑ i, a (x i) ≤ ∑ i, |A|
    simp at this; /-> this : ∑ i, a (x i) ≤ 14 * |A| -/ linarith
  have b0 : 0 < |B|/ε+1 := by positivity
  have t : Trial fun x : Config 14 => √(C - ∑ i, a (x i)) * ψ x := h.trial.tempered_mul (Tempered.sqrt (by fun_prop) b0 lo)
  have := ed_d (En 14) h.trial
  --> this : Decays (ed (En 14) ψ)
  have := cur_d ha h
  --> this : ∀ (i : Fin 14), Decays (cur a ψ i)
  refine (ed_nn t fun i j n s x => ?_).trans (integral_mono_ae (ed_d _ t).integrable (by fun_prop) ?_)
  --> i j : Fin 14;  n : i ≠ j;  s : ↑i < 7 ↔ ↑j < 7;  x : Fin 14 → Space
  --> ⊢ √(C - ∑ i_1, a ((x ∘ ⇑(Equiv.swap i j)) i_1)) * ψ (x ∘ ⇑(Equiv.swap i j)) = -(√(C - ∑ i, a (x i)) * ψ x)
  · simp only [p i j n s x, Function.comp, Equiv.sum_comp _ (fun i => a (x i))]; /-> ⊢ √(C - ∑ i, a (x i)) * -ψ x = -(√(C - ∑ i, a (x i)) * ψ x) -/ ring
  --> ⊢ (ed (En 14) fun x => √(C - ∑ i, a (x i)) * ψ x) ≤ᵐ[volume] fun x => …
  filter_upwards [ae_all_iff.2 fun i : Fin 14 => ae_particle ha.ae_differentiableAt i] with x hx
  --> x : Config 14;  hx : ∀ (i : Fin 14), DifferentiableAt ℝ a (x i)
  --> ⊢ ed (En 14) (fun x => √(C - ∑ i, a (x i)) * ψ x) x ≤ …
  have d (i) : DifferentiableAt ℝ (fun x : Config 14 => a (x i)) x := (hx i).comp x (differentiableAt_apply i x)
  have ds := DifferentiableAt.fun_sum (u := univ) fun i _ => d i
  --> ds : DifferentiableAt ℝ (fun y => ∑ i, a (y i)) x
  have p0 := b0.trans_le (lo x)
  --> p0 : 0 < C - ∑ i, a (x i)
  have e (i k) : pd (unitOf i k) (fun x : Config 14 => C - ∑ i, a (x i)) x = - pd (unit k) a (x i) := by
    rw [pd_sub (by fun_prop) ds, pd_sum _ fun i _ => d i]; /-> ⊢ pd (unitOf i k) (fun x => C) x - ∑ i_1, pd (unitOf i k) (fun x => a (x i_1)) x = -pd (unit k) a (x i) -/ simp [pd_const, pd_particle _ _ _ (hx _)]
  have k (i k) : pd (unitOf i k) (fun x : Config 14 => √(C - ∑ i, a (x i)) * ψ x) x^2 ≤
      (C - ∑ i, a (x i)) * pd (unitOf i k) ψ x^2 - pd (unit k) a (x i) * (ψ x * pd (unitOf i k) ψ x) + ε*ψ x^2 := by
    rw [pd_sqrt_mul (ds.const_sub C) (h.differentiable x) p0, e]
    --> ⊢ … + -pd (unit k) a (x i) * (ψ x * pd (unitOf i k) ψ x) + (-pd (unit k) a (x i)) ^ 2 / (4 * (C - ∑ i, a (x i))) * ψ x ^ 2 ≤ (C - ∑ i, a (x i)) * pd (unitOf i k) ψ x ^ 2 - … + ε * ψ x ^ 2
    have : (-pd (unit k) a (x i))^2/(4*(C - ∑ i, a (x i))) ≤ ε := by
      rw [div_le_iff₀ (by positivity)]
      --> ⊢ (-pd (unit k) a (x i)) ^ 2 ≤ ε * (4 * (C - ∑ i, a (x i)))
      nlinarith [(div_le_iff₀ hε).1 (show |B|/ε ≤ C - ∑ i, a (x i) by linarith [lo x]), hB (x i) k, le_abs_self B]
    linarith [mul_le_mul_of_nonneg_right this (sq_nonneg (ψ x))]
  have := sum_le_sum (s := univ) fun i _ => sum_le_sum (s := univ) fun j _ => k i j
  --> this : ∑ i, ∑ i_1, pd (unitOf i i_1) (fun x => √(C - ∑ i, a (x i)) * ψ x) x ^ 2 ≤ ∑ i, ∑ i_1, ((C - ∑ i, a (x i)) * pd (unitOf i i_1) ψ x ^ 2 - pd (unit i_1) a (x i) * (ψ x * pd (unitOf i i_1) ψ x) + ε * ψ x ^ 2)
  simp only [sum_add_distrib, sum_sub_distrib, ← mul_sum, sum_const, card_univ, Fintype.card_fin, nsmul_eq_mul] at this
  --> this : … ≤ (C - ∑ i, a (x i)) * ∑ i, ∑ i_1, pd (unitOf i i_1) ψ x ^ 2 - ∑ x_1, ∑ x_2, pd (unit x_2) a (x x_1) * (ψ x * pd (unitOf x_1 x_2) ψ x) + ε * (↑3 * (↑14 * ψ x ^ 2))
  simp only [ed, gradSqOf, cur, mul_pow, Real.sq_sqrt p0.le]; push_cast at this; /-> this : … ≤ … + ε * (3 * (14 * ψ x ^ 2))  ⊢ (∑ i, ∑ k, pd (unitOf i k) … x ^ 2) / 2 + ((Mo 14).potential x - En 14) * ((C - ∑ i, a (x i)) * ψ x ^ 2) ≤ (C - ∑ i, a (x i)) * ((∑ i, ∑ k, pd (unitOf i k) ψ x ^ 2) / 2 + ((Mo 14).potential x - En 14) * ψ x ^ 2) - (∑ i, ∑ k, pd (unit k) a (x i) * (ψ x * pd (unitOf i k) ψ x)) / 2 + 21 * ε * ψ x ^ 2 -/ linarith

def ob (a P u : Space → ℝ) (y : Space) : ℝ :=
  a y * gradSq u y/2 + (∑ k, pd (unit k) a y * (u y * pd (unit k) u y))/2 + P y * u y^2
def ob' (a P : Space → ℝ) (ψ : Config 14 → ℝ) (i : Fin 14) (x : Config 14) : ℝ :=
  a (x i) * gradSqOf i ψ x/2 + cur a ψ i x/2 + P (x i) * ψ x^2
lemma ob_d {a P ψ} (ha : Tempered a) (hP : Weight P) (h : Test ψ) (i) : Decays (ob' a P ψ i) := by
  have := cur_d ha h i
  --> this : Decays (cur a ψ i)
  unfold ob'; /-> ⊢ Decays fun x => a (x i) * gradSqOf i ψ x / 2 + cur a ψ i x / 2 + P (x i) * ψ x ^ 2 -/ fun_prop
lemma fill {a P ψ ι} (ha : Tempered a) (hP : Weight P) (h : Test ψ) (p : Pauli 7 ψ) (n : ∫ x, ψ x^2 = 1)
    (t : Finset ι) (f : ι → Space → ℝ) (hf : ∀ j ∈ t, Rapid (f j))
    (H : ∀ u, Test u → 0 ≤ (∫ y, ob a P u y) + ∑ j ∈ t, (∫ y, f j y * u y)^2) :
    0 ≤ ∑ i, (∫ x, ob' a P ψ i x) + 2*∑ j ∈ t, ∫ y, f j y^2 := by
  have k (i) : 0 ≤ (∫ x, ob' a P ψ i x) + ∑ j ∈ t, rdm₁ ψ i (f j) (f j) := by
    have l : (Slice.one i).Lifts ψ (fun u => ∫ y, ob a P u y) _ := (Slice.one i).lifts_of_integrable (ob_d ha hP h i).integrable (by
      --> ⊢ ∀ (x : Config 14), ∫ (y : Space), ob a P (fun y => ψ ((Slice.one i).put x y)) y = ∫ (y : Space), ob' a P ψ i ((Slice.one i).put x y)
      simp only [ob, ob', cur, gradSq, gradSqOf, Slice.pd_put _ h.differentiable]; simp)
    --> l : (Slice.one i).Lifts ψ (fun u => ∫ (y : Space), ob a P u y) (∫ (x : Config 14), ob' a P ψ i x)
    simpa using Slice.Lifts.le .zero (l.add (Slice.Lifts.sum t fun j hj => (Slice.one i).lifts_overlaps h.rapid (hf j hj).weight (hf j hj).weight))
      fun x => by simpa only [sq] using H _ ((Slice.one i).test h x)
  have := sum_nonneg (s := univ) fun i _ => k i
  --> this : 0 ≤ ∑ i, ((∫ (x : Config 14), ob' a P ψ i x) + ∑ j ∈ t, rdm₁ ψ i (f j) (f j))
  rw [sum_add_distrib, sum_comm] at this
  --> this : 0 ≤ (∑ x, ∫ (x_1 : Config 14), ob' a P ψ x x_1) + ∑ y ∈ t, ∑ x, rdm₁ ψ x (f y) (f y)
  refine this.trans (add_le_add le_rfl ?_)
  --> ⊢ ∑ y ∈ t, ∑ x, rdm₁ ψ x (f y) (f y) ≤ 2 * ∑ j ∈ t, ∫ (y : Space), f j y ^ 2
  rw [mul_sum]; refine sum_le_sum fun j hj => ?_
  --> j : ι;  hj : j ∈ t  ⊢ ∑ x, rdm₁ ψ x (f j) (f j) ≤ 2 * ∫ (y : Space), f j y ^ 2
  have k := fun s => spinRdm₁_le s p h.rapid (hf j hj)
  --> k : ∀ (s : ℕ), spinRdm₁ 7 ψ s (f j) (f j) ≤ (∫ (y : Space), f j y ^ 2) * ∫ (x : Config 14), ψ x ^ 2
  have := add_spins (up := 7) (F := fun i => -rdm₁ ψ i (f j) (f j)) le_rfl le_rfl
  --> this : ∑ i with spin 7 i = 0, -rdm₁ ψ i (f j) (f j) + ∑ i with spin 7 i = 1, -rdm₁ ψ i (f j) (f j) ≤ ∑ i, -rdm₁ ψ i (f j) (f j)
  simp only [sum_neg_distrib, spinRdm₁, n] at this k; /-> this : -∑ x with spin 7 x = 0, rdm₁ ψ x (f j) (f j) + -∑ x with spin 7 x = 1, rdm₁ ψ x (f j) (f j) ≤ -∑ x, rdm₁ ψ x (f j) (f j);  k : ∀ (s : ℕ), ∑ i with spin 7 i = s, rdm₁ ψ i (f j) (f j) ≤ (∫ (y : Space), f j y ^ 2) * 1 -/ linarith [k 0, k 1]

lemma upper {a q : Space → ℝ} {ι} (ha : Tempered a) (hq : Slow q) {A B l I U m : ℝ} (l0 : 0 ≤ l) (l1 : l ≤ 1) (hl : ∀ y, l ≤ a y)
    (hA : ∀ y, a y ≤ A) (hB : ∀ y k, pd (unit k) a y^2 ≤ B) (hU : En 14 - nuclearRepulsion nuclei ≤ U)
    (pair : ∀ x : Config 14, (∀ i j, i ≠ j → x i ≠ x j) → ∑ i, q (x i) ≤ ∑ i, (a (x i) - l/2) * ∑ j, 1/‖x i - x j‖)
    (t : Finset ι) (f : ι → Space → ℝ) (hf : ∀ j ∈ t, Rapid (f j))
    (H : ∀ u, Test u → 0 ≤ (∫ y, ob a (fun y => I*(a y-l) - a y*Vn y + q y - m) u y) + ∑ j ∈ t, (∫ y, f j y * u y)^2)
    (fin : 2*(∑ j ∈ t, ∫ y, f j y^2) + l*U < 14*m) : En 13 - En 14 < I := by
  by_contra! hI
  --> hI : I ≤ En 13 - En 14  ⊢ False
  obtain ⟨ε, hε, e⟩ : ∃ ε > 0, 100*ε = 14*m - (2*(∑ j ∈ t, ∫ y, f j y^2) + l*U) := ⟨_, div_pos (sub_pos.2 fin) (by norm_num : (0:ℝ)<100), by ring⟩
  obtain ⟨C, C0, hC⟩ := statn ha hA hB hε
  --> C : ℝ;  C0 : C > 0
  --> hC : ∀ (ψ : (Fin 14 → Space) → ℝ), Test ψ → Pauli 7 ψ → 0 ≤ ∫ (x : Config 14), (C - ∑ i, a (x i)) * ed (En 14) ψ x - (∑ i, cur a ψ i x) / 2 + 21 * ε * ψ x ^ 2
  obtain ⟨ψ, h, p, n, s⟩ := near 14 (div_pos hε C0)
  --> ψ : Config 14 → ℝ;  h : Test ψ;  p : Pauli 7 ψ;  n : ∫ (x : Config 14), ψ x ^ 2 = 1
  --> s : ∫ (x : Config 14), ed (En 14) ψ x < ε / C
  set P := fun y => I*(a y-l) - a y*Vn y + q y - m with eP
  have hP : Weight P := by fun_prop
  clear_value P
  have h1 := fill ha hP h p n t f hf H
  --> h1 : 0 ≤ (∑ i, ∫ (x : Config 14), ob' a P ψ i x) + 2 * ∑ j ∈ t, ∫ (y : Space), f j y ^ 2
  have h2 := hC ψ h p
  --> h2 : 0 ≤ ∫ (x : Config 14), (C - ∑ i, a (x i)) * ed (En 14) ψ x - (∑ i, cur a ψ i x) / 2 + 21 * ε * ψ x ^ 2
  have h3 := sum_nonneg (s := univ) fun i _ => removal h p i (w := fun y => a y - l) (by fun_prop) fun y => sub_nonneg.2 (hl y)
  --> h3 : 0 ≤ ∑ i, ∫ (x : Config 14), (a (x i) - l) * rem ψ i x
  have := ed_d (En 14) h.trial
  --> this : Decays (ed (En 14) ψ)
  have := cur_d ha h
  --> this : ∀ (i : Fin 14), Decays (cur a ψ i)
  have := rem_d h
  --> this : ∀ (i : Fin 14), Decays (rem ψ i)
  have := ob_d ha hP h
  --> this : ∀ (i : Fin 14), Decays (ob' a P ψ i)
  have k : ∫ x, (∑ i, ob' a P ψ i x + ∑ i, (a (x i)-l)*rem ψ i x + ((C - ∑ i, a (x i)) * ed (En 14) ψ x - (∑ i, cur a ψ i x)/2 + 21*ε*ψ x^2))
      ≤ ∫ x, ((C-13*l)*ed (En 14) ψ x + (21*ε+l*U-14*m)*ψ x^2) := by
    refine integral_mono_ae (by fun_prop) (by fun_prop) ?_
    --> ⊢ (fun x => …) ≤ᵐ[volume] fun x => …
    filter_upwards [ae_distinct] with x hx
    --> x : Config 14;  hx : ∀ (i j : Fin 14), i ≠ j → x i ≠ x j
    --> ⊢ ∑ i, ob' a P ψ i x + ∑ i, (a (x i) - l) * rem ψ i x + ((C - ∑ i, a (x i)) * ed (En 14) ψ x - (∑ i, cur a ψ i x) / 2 + 21 * ε * ψ x ^ 2) ≤ (C - 13 * l) * ed (En 14) ψ x + (21 * ε + l * U - 14 * m) * ψ x ^ 2
    have k (i) : ob' a P ψ i x + (a (x i)-l)*rem ψ i x ≤ ed (En 14) ψ x*a (x i) + (1/2)*cur a ψ i x + l/2*gradSqOf i ψ x
        + ψ x^2*q (x i) - ψ x^2*((a (x i) - l/2) * ∑ j, 1/‖x i - x j‖) + l/2*ψ x^2*(∑ j, 1/‖x i - x j‖) - l*ψ x^2*Vn (x i) - (l*ed (En 14) ψ x+m*ψ x^2) := by
      simp only [ob', rem, eP]
      --> ⊢ a (x i) * gradSqOf i ψ x / 2 + cur a ψ i x / 2 + (I * (a (x i) - l) - a (x i) * Vn (x i) + q (x i) - m) * ψ x ^ 2 + (a (x i) - l) * (ed (En 14) ψ x - gradSqOf i ψ x / 2 - (En 13 - En 14 - Vn (x i) + ∑ j, 1 / ‖x i - x j‖) * ψ x ^ 2) ≤ …
      linarith [mul_nonneg (mul_nonneg (sub_nonneg.2 hI) (sub_nonneg.2 (hl (x i)))) (sq_nonneg (ψ x))]
    have k := sum_le_sum (s := univ) fun i _ => k i
    --> k : ∑ i, (ob' a P ψ i x + (a (x i) - l) * rem ψ i x) ≤ ∑ i, (… - (l * ed (En 14) ψ x + m * ψ x ^ 2))
    simp only [sum_add_distrib, sum_sub_distrib, ← mul_sum, sum_const, card_univ, Fintype.card_fin, nsmul_eq_mul] at k
    --> k : ∑ x_1, ob' a P ψ x_1 x + ∑ x_1, (a (x x_1) - l) * rem ψ x_1 x ≤ ed (En 14) ψ x * ∑ i, a (x i) + 1 / 2 * ∑ i, cur a ψ i x + l / 2 * ∑ i, gradSqOf i ψ x + ψ x ^ 2 * ∑ i, q (x i) - ψ x ^ 2 * ∑ i, (a (x i) - l / 2) * ∑ j, 1 / ‖x i - x j‖ + l / 2 * ψ x ^ 2 * ∑ i, ∑ j, 1 / ‖x i - x j‖ - l * ψ x ^ 2 * ∑ i, Vn (x i) - (l * (↑14 * ed (En 14) ψ x) + m * (↑14 * ψ x ^ 2))
    simp only [ed, pot_eq] at k ⊢; push_cast at k
    --> ⊢ … + ((C - ∑ i, a (x i)) * ((∑ i, gradSqOf i ψ x) / 2 + ((∑ i, ∑ j, 1 / ‖x i - x j‖) / 2 - ∑ i, Vn (x i) + nuclearRepulsion nuclei - En 14) * ψ x ^ 2) - (∑ i, cur a ψ i x) / 2 + 21 * ε * ψ x ^ 2) ≤ (C - 13 * l) * ((∑ i, gradSqOf i ψ x) / 2 + ((∑ i, ∑ j, 1 / ‖x i - x j‖) / 2 - ∑ i, Vn (x i) + nuclearRepulsion nuclei - En 14) * ψ x ^ 2) + (21 * ε + l * U - 14 * m) * ψ x ^ 2
    linarith [mul_le_mul_of_nonneg_left (pair x hx) (sq_nonneg (ψ x)), mul_le_mul_of_nonneg_left hU (mul_nonneg l0 (sq_nonneg (ψ x)))]
  rw [integral_add (by fun_prop) (by fun_prop)] at k
  --> k : (∫ (a_1 : Config 14), ∑ i, ob' a P ψ i a_1 + ∑ i, (a (a_1 i) - l) * rem ψ i a_1) + ∫ (a_1 : Config 14), (C - ∑ i, a (a_1 i)) * ed (En 14) ψ a_1 - (∑ i, cur a ψ i a_1) / 2 + 21 * ε * ψ a_1 ^ 2 ≤ …
  have k := (le_add_of_nonneg_right h2).trans k
  --> k : ∫ (a_1 : Config 14), … ≤ …
  simp (disch := fun_prop) only [integral_add, integral_finsetSum, integral_const_mul, n] at k
  --> k : (∑ i, ∫ (a_1 : Config 14), ob' a P ψ i a_1) + ∑ i, ∫ (a_1 : Config 14), (a (a_1 i) - l) * rem ψ i a_1 ≤ ((C - 13 * l) * ∫ (a : Config 14), ed (En 14) ψ a) + (21 * ε + l * U - 14 * m) * 1
  linarith [(lt_div_iff₀ C0).1 s, mul_nonneg l0 (ed_nn h.trial p)]
end EA
end
end

-- Module CellP
section
noncomputable section
namespace EA
open QM Finset Numerics Topology
lemma W_big {Z r t z : ℝ} (r0 : 0 < r) (h : r*r ≤ z) : Wf Z r t z = Z/√z := by
  have p : 0 < z := by nlinarith
  simp only [Wf, max_eq_left h, max_eq_left (sub_nonpos.2 ((one_le_div (by positivity)).2 h))]
  --> ⊢ Z * (3 * √z * √z - z) / (2 * √z ^ 3) + (3 * Z / (4 * r) + Z * Z / (4 * t)) * 0 = Z / √z
  have := Real.sqrt_pos.2 p; have e := Real.sq_sqrt p.le
  --> this : 0 < √z;  e : √z ^ 2 = z
  generalize √z = w at *; subst e; field_simp; /-> w : ℝ;  this : 0 < w;  h : r * r ≤ w ^ 2;  p : 0 < w ^ 2  ⊢ Z * ((3 - 1) * 4 * r + w * 2 * (3 + Z * r / t) * 0) = Z * 2 * 4 * r -/ ring
lemma W_tan {Z r t : ℝ} (Z0 : 0 ≤ Z) (r0 : 0 < r) (t0 : 0 < t) (z) : ∃ g, 0 ≤ g ∧ ∀ y, Wf Z r t z + g*z - g*y ≤ Wf Z r t y := by
  have lo (z) : r ≤ √(max z (r*r)) := Real.le_sqrt_of_sq_le (by simp [sq])
  have w0 (z) := r0.trans_le (lo z)
  --> w0 : ∀ (z : ℝ), 0 < √(max z (r * r))
  have a (w y) (h : r ≤ w) : (3*w*w-y)/(2*w^3) ≤ (3*√(max y (r*r))*√(max y (r*r))-y)/(2*√(max y (r*r))^3) := by
    have v0 := w0 y; have w0 := r0.trans_le h
    --> v0 : 0 < √(max y (r * r));  w0 : 0 < w
    have k : y = √(max y (r*r))^2 ∨ (y ≤ √(max y (r*r))^2 ∧ √(max y (r*r)) ≤ w) := by
      rw [Real.sq_sqrt (by positivity)]; /-> ⊢ y = max y (r * r) ∨ y ≤ max y (r * r) ∧ √(max y (r * r)) ≤ w -/ rcases le_total y (r*r) with o|o <;> simp [o, Real.sqrt_mul_self r0.le, h]
    generalize √(max y (r*r)) = v at *
    --> v : ℝ;  v0 : 0 < v;  k : y = v ^ 2 ∨ y ≤ v ^ 2 ∧ v ≤ w
    --> ⊢ (3 * w * w - y) / (2 * w ^ 3) ≤ (3 * v * v - y) / (2 * v ^ 3)
    have : 0 ≤ (v^2-y)*(w^3-v^3) := by
      rcases k with k|k; simp [k]; /-> k : y ≤ v ^ 2 ∧ v ≤ w -/ exact mul_nonneg (sub_nonneg.2 k.1) (sub_nonneg.2 (pow_le_pow_left₀ v0.le k.2 3))
    rw [div_le_div_iff₀ (by positivity) (by positivity)]; /-> ⊢ (3 * w * w - y) * (2 * v ^ 3) ≤ (3 * v * v - y) * (2 * w ^ 3) -/ linarith [show 0 ≤ v^2*(w-v)^2*(2*w+v) by positivity]
  obtain ⟨g, g0, b⟩ : ∃ g, 0 ≤ g ∧ ∀ y, max 0 (1-z/(r*r))+g*z-g*y ≤ max 0 (1-y/(r*r)) := by
    rcases le_total 0 (1-z/(r*r)) with o|o
    --> o : 0 ≤ 1 - z / (r * r)
    · exact ⟨1/(r*r), by positivity, fun y => le_max_of_le_right (le_of_eq (by rw [max_eq_right o]; /-> y : ℝ  ⊢ 1 - z / (r * r) + 1 / (r * r) * z - 1 / (r * r) * y = 1 - y / (r * r) -/ ring))⟩
    --> o : 1 - z / (r * r) ≤ 0
    · exact ⟨0, le_rfl, by rw [max_eq_left o]; /-> ⊢ ∀ (y : ℝ), 0 + 0 * z - 0 * y ≤ max 0 (1 - y / (r * r)) -/ simp⟩
  refine ⟨Z/(2*√(max z (r*r))^3)+(3*Z/(4*r)+Z*Z/(4*t))*g, by positivity, fun y => ?_⟩
  --> y : ℝ
  --> ⊢ Wf Z r t z + (Z / (2 * √(max z (r * r)) ^ 3) + (3 * Z / (4 * r) + Z * Z / (4 * t)) * g) * z - (Z / (2 * √(max z (r * r)) ^ 3) + (3 * Z / (4 * r) + Z * Z / (4 * t)) * g) * y ≤ Wf Z r t y
  simp only [Wf]
  --> ⊢ Z * (3 * √(max z (r * r)) * √(max z (r * r)) - z) / (2 * √(max z (r * r)) ^ 3) + (3 * Z / (4 * r) + Z * Z / (4 * t)) * max 0 (1 - z / (r * r)) + … - … ≤ Z * (3 * √(max y (r * r)) * √(max y (r * r)) - y) / (2 * √(max y (r * r)) ^ 3) + (3 * Z / (4 * r) + Z * Z / (4 * t)) * max 0 (1 - y / (r * r))
  linear_combination mul_le_mul_of_nonneg_left (a _ y (lo z)) Z0 + mul_le_mul_of_nonneg_left (b y) (show 0 ≤ 3*Z/(4*r)+Z*Z/(4*t) by positivity)
lemma W_cont {Z r t : ℝ} (r0 : 0 < r) : Continuous (Wf Z r t) := by
  unfold Wf; /-> ⊢ Continuous fun z => have w := √(max z (r * r)); Z * (3 * w * w - z) / (2 * w ^ 3) + (3 * Z / (4 * r) + Z * Z / (4 * t)) * max 0 (1 - z / (r * r)) -/ exact (Continuous.div (by fun_prop) (by fun_prop) fun _ => by positivity).add (by fun_prop)
lemma W_slow {Z r t : ℝ} (Z0 : 0 ≤ Z) (r0 : 0 < r) (t0 : 0 < t) (R : Space) : Slow fun x : Space => Wf Z r t (‖x-R‖^2) := by
  have an {y z} (h : y ≤ z) : Wf Z r t z ≤ Wf Z r t y := by obtain ⟨g, a, b⟩ := W_tan Z0 r0 t0 z; /-> g : ℝ;  a : 0 ≤ g;  b : ∀ (y : ℝ), Wf Z r t z + g * z - g * y ≤ Wf Z r t y -/ nlinarith [b y]
  refine .of_bounded ((W_cont r0).comp (by fun_prop)).measurable (Wf Z r t 0) fun x => ?_
  --> x : Space  ⊢ |Wf Z r t (‖x - R‖ ^ 2)| ≤ Wf Z r t 0
  rw [abs_of_nonneg]; /-> ⊢ Wf Z r t (‖x - R‖ ^ 2) ≤ Wf Z r t 0 -/ exact an (sq_nonneg _)
  --> ⊢ 0 ≤ Wf Z r t (‖x - R‖ ^ 2)
  refine le_trans ?_ (an (le_max_left _ (r*r))); rw [W_big r0 (le_max_right _ _)]; /-> ⊢ 0 ≤ Z / √(max (‖x - R‖ ^ 2) (r * r)) -/ positivity
def Th (r t : ℝ) (R x : Space) := if ‖x-R‖ < r then t else 0
lemma Th_slow (r t R) : Slow (Th r t R) :=
  .of_bounded (Measurable.ite (measurableSet_lt (by fun_prop) (by fun_prop)) (by fun_prop) (by fun_prop)) |t| fun x => by unfold Th; /-> ⊢ |if ‖x - R‖ < r then t else 0| ≤ |t| -/ split_ifs <;> simp
lemma W_barta {Z r t : ℝ} (Z0 : 0 ≤ Z) (r0 : 0 < r) (t0 : 0 < t) (R : Space) {u} (T : Test u) :
    ∫ x, (Z/‖x-R‖-Wf Z r t (‖x-R‖^2))*u x^2 ≤ ∫ x, Th r t R x*gradSq u x := by
  have S := W_slow Z0 r0 t0 R
  --> S : Slow fun x => Wf Z r t (‖x - R‖ ^ 2)
  refine barta_radial (g := fun s => Z/4*(2-3*(min s r/r)+(min s r/r)^3)) (g' := fun s => 3*Z/(4*r)*((min s r/r)^2-1)) T R (Set.countable_singleton r)
    (by fun_prop) ?_ (by fun_prop) (Slow.weight (by fun_prop)) (Th_slow _ _ _).weight (Weight.sub (by fun_prop) S.weight) ?_
  --> ⊢ ∀ r_1 > 0, r_1 ∉ {r} → HasDerivAt (fun s => Z / 4 * (2 - 3 * (min s r / r) + (min s r / r) ^ 3)) (3 * Z / (4 * r) * ((min r_1 r / r) ^ 2 - 1)) r_1
  · intro s _ n
    --> s : ℝ;  a✝ : s > 0;  n : s ∉ {r}  ⊢ HasDerivAt … (3 * Z / (4 * r) * ((min s r / r) ^ 2 - 1)) s
    rcases lt_or_gt_of_ne (show s ≠ r from n) with o|o
    --> o : s < r
    · have d := (hasDerivAt_id' s).div_const r
      --> d : HasDerivAt (fun x => x / r) (1 / r) s
      refine (((((d.const_mul 3).const_sub 2).fun_add (d.fun_pow 3)).const_mul (Z/4)).congr_of_eventuallyEq ?_).congr_deriv (by simp [o.le]; /-> ⊢ Z / 4 * (-(3 * r⁻¹) + 3 * (s / r) ^ 2 * r⁻¹) = 3 * Z / (4 * r) * ((s / r) ^ 2 - 1) -/ ring)
      --> ⊢ … =ᶠ[𝓝 s] fun y => Z / 4 * (2 - 3 * (y / r) + (y / r) ^ 3)
      filter_upwards [gt_mem_nhds o] with y h; /-> y : ℝ;  h : y < r  ⊢ Z / 4 * (2 - 3 * (min y r / r) + (min y r / r) ^ 3) = Z / 4 * (2 - 3 * (y / r) + (y / r) ^ 3) -/ simp [h.le]
    --> o : r < s
    · refine ((hasDerivAt_const s 0).congr_of_eventuallyEq ?_).congr_deriv (by simp [o.le, r0.ne'])
      --> ⊢ (fun s => Z / 4 * (2 - 3 * (min s r / r) + (min s r / r) ^ 3)) =ᶠ[𝓝 s] fun x => 0
      filter_upwards [lt_mem_nhds o] with y h; /-> y : ℝ;  h : r < y  ⊢ Z / 4 * (2 - 3 * (min y r / r) + (min y r / r) ^ 3) = 0 -/ norm_num [h.le, r0.ne']
  --> ⊢ ∀ (x : Space), ∀ r_1 > 0, ‖x - R‖ = r_1 → 0 ≤ Th r t R x ∧ (Th r t R x = 0 → Z / 4 * (2 - 3 * (min r_1 r / r) + (min r_1 r / r) ^ 3) = 0) ∧ Z / ‖x - R‖ - Wf Z r t (‖x - R‖ ^ 2) ≤ 3 * Z / (4 * r) * ((min r_1 r / r) ^ 2 - 1) + 2 * (Z / 4 * (2 - 3 * (min r_1 r / r) + (min r_1 r / r) ^ 3)) / r_1 - (Z / 4 * (2 - 3 * (min r_1 r / r) + (min r_1 r / r) ^ 3)) ^ 2 / Th r t R x
  intro x s s0 e; simp only [Th, e]
  --> x : Space;  s : ℝ;  s0 : s > 0;  e : ‖x - R‖ = s
  --> ⊢ (0 ≤ if s < r then t else 0) ∧ ((if s < r then t else 0) = 0 → Z / 4 * (2 - 3 * (min s r / r) + (min s r / r) ^ 3) = 0) ∧ Z / s - Wf Z r t (s ^ 2) ≤ 3 * Z / (4 * r) * ((min s r / r) ^ 2 - 1) + 2 * (Z / 4 * (2 - 3 * (min s r / r) + (min s r / r) ^ 3)) / s - (Z / 4 * (2 - 3 * (min s r / r) + (min s r / r) ^ 3)) ^ 2 / if s < r then t else 0
  split_ifs with o
  --> o : s < r  ⊢ 0 ≤ t ∧ (t = 0 → …) ∧ Z / s - Wf Z r t (s ^ 2) ≤ … - … / t
  · refine ⟨t0.le, by simp [t0.ne'], ?_⟩
    --> ⊢ Z / s - Wf Z r t (s ^ 2) ≤ 3 * Z / (4 * r) * ((min s r / r) ^ 2 - 1) + 2 * (Z / 4 * (2 - 3 * (min s r / r) + (min s r / r) ^ 3)) / s - (Z / 4 * (2 - 3 * (min s r / r) + (min s r / r) ^ 3)) ^ 2 / t
    have q : s^2 ≤ r*r := by nlinarith
    simp only [Wf, min_eq_left o.le, max_eq_right q, Real.sqrt_mul_self r0.le, max_eq_right (sub_nonneg.2 ((div_le_one (by positivity)).2 q))]
    --> ⊢ Z / s - (Z * (3 * r * r - s ^ 2) / (2 * r ^ 3) + (3 * Z / (4 * r) + Z * Z / (4 * t)) * (1 - s ^ 2 / (r * r))) ≤ 3 * Z / (4 * r) * ((s / r) ^ 2 - 1) + 2 * (Z / 4 * (2 - 3 * (s / r) + (s / r) ^ 3)) / s - (Z / 4 * (2 - 3 * (s / r) + (s / r) ^ 3)) ^ 2 / t
    have y0 := div_pos s0 r0; have y1 := (div_lt_one r0).2 o
    --> y0 : 0 < s / r;  y1 : s / r < 1
    have k : (2-3*(s/r)+(s/r)^3)^2 ≤ 4*(1-(s/r)^2) := by
      generalize s/r = y at *
      --> y : ℝ;  y0 : 0 < y;  y1 : y < 1  ⊢ (2 - 3 * y + y ^ 3) ^ 2 ≤ 4 * (1 - y ^ 2)
      have a : 0 ≤ 2-3*y+y^3 := by linarith [show 0 ≤ (1-y)^2*(2+y) by positivity]
      have b : 2-3*y+y^3 ≤ 2*(1-y) := by nlinarith [mul_pos y0 y0]
      nlinarith [pow_le_pow_left₀ a b 2]
    rw [← sub_nonneg] at k ⊢
    --> k : 0 ≤ 4 * (1 - (s / r) ^ 2) - (2 - 3 * (s / r) + (s / r) ^ 3) ^ 2
    --> ⊢ 0 ≤ … - (Z / s - (Z * (3 * r * r - s ^ 2) / (2 * r ^ 3) + (3 * Z / (4 * r) + Z * Z / (4 * t)) * (1 - s ^ 2 / (r * r))))
    exact (mul_nonneg k (show 0 ≤ Z^2/(16*t) by positivity)).trans_eq (by field_simp; /-> ⊢ 4 ^ 2 * s * 2 * (4 * r ^ 4 * (r ^ 2 - s ^ 2) - (r ^ 2 * (r * 2 - s * 3) + s ^ 3) ^ 2) * Z ^ 2 = Z * 16 * (2 * (4 * r ^ 3 * t * (s * 3 * (s ^ 2 - r ^ 2) + 2 * (r ^ 2 * (r * 2 - s * 3) + s ^ 3)) - s * (r ^ 2 * (r * 2 - s * 3) + s ^ 3) ^ 2 * Z) - 4 * r ^ 3 * (4 * r ^ 3 * 2 * t - s * (4 * t * (r ^ 2 * 3 - s ^ 2) + (r ^ 2 - s ^ 2) * 2 * (3 * t + r * Z)))) -/ ring)
  --> o : ¬s < r  ⊢ 0 ≤ 0 ∧ (0 = 0 → …) ∧ Z / s - Wf Z r t (s ^ 2) ≤ … - … / 0
  · push Not at o
    --> o : r ≤ s
    rw [W_big r0 (by nlinarith)]; /-> ⊢ 0 ≤ 0 ∧ … ∧ Z / s - Z / √(s ^ 2) ≤ … -/ norm_num [o, r0.ne', s0.le]
def Rn (a : ℕ) : Space := !₂[nX a 0, nX a 1, nX a 2]
lemma Rn_ap (a) (k : Fin 3) : Rn a k = nX a k := by fin_cases k <;> rfl
lemma Vn_eq (x) : Vn x = ∑ a ∈ range 5, nZ a/‖x-Rn a‖ := by rw [Vn, nuc_eq, sum_nucleiOf]; /-> ⊢ ∑ a ∈ range 5, (nZ a, !₂[nX a 0, nX a 1, nX a 2]).1 / ‖x - (nZ a, !₂[nX a 0, nX a 1, nX a 2]).2‖ = ∑ a ∈ range 5, nZ a / ‖x - Rn a‖ -/ rfl
lemma Z_nn (a) : 0 ≤ nZ a := by unfold nZ; /-> ⊢ 0 ≤ if a = 0 then 3 else if a = 2 then 7 else 1 -/ split_ifs <;> norm_num
def WW (x : Space) := ∑ a ∈ range 5, Wf (nZ a) (r0 a) (th a) (‖x-Rn a‖^2)
def TT (x : Space) := ∑ a ∈ range 5, Th (r0 a) (th a) (Rn a) x
def U0 (x : Space) := Ip uN x - gradSq (Ip sN) x*(Ip sN x)⁻¹^2/8
def EE (v : Space → ℝ) (x : Space) := (1/2-TT x)*gradSq v x+(U0 x-WW x)*v x^2
lemma TT_slow : Slow TT := Slow.sum _ fun _ _ => Th_slow _ _ _
variable (G : Grid.Facts) (F : Cell.Facts) {c : ℕ} {v : Space → ℝ}
include F in lemma WW_slow : Slow WW := Slow.sum _ fun a h => W_slow (Z_nn a) (F.1 a (mem_range.1 h)).1 (F.1 a (mem_range.1 h)).2.2 _
include F in lemma WW_cont : Continuous WW := continuous_finsetSum _ fun a h => (W_cont (F.1 a (mem_range.1 h)).1).comp (by fun_prop)
include G in lemma aa_t : Tempered fun x => (Ip sN x)⁻¹ := (Ip_t sN).inv (by norm_num) (S_lo G)
include G in lemma U0_slow : Slow U0 := (Ip_t _).slow.sub (((Slow.gradSq (Ip_t _)).mul ((aa_t G).pow 2).slow).div_const _)
include G F
lemma EE_int (T : Test v) : Integrable (EE v) := by
  have := TT_slow; have := WW_slow F; have := U0_slow G; unfold EE; /-> this✝¹ : Slow TT;  this✝ : Slow WW;  this : Slow U0  ⊢ Integrable (fun x => (1 / 2 - TT x) * gradSq v x + (U0 x - WW x) * v x ^ 2) volume -/ fun_prop
lemma EE_le (T : Test v) : ∫ x, EE v x ≤ form₁ (fun x => U0 x-Vn x) v v := by
  have := TT_slow; have := WW_slow F; have := U0_slow G
  --> this✝¹ : Slow TT;  this✝ : Slow WW;  this : Slow U0
  have k := sum_le_sum (s := range 5) fun a h => W_barta (Z_nn a) (F.1 a (mem_range.1 h)).1 (F.1 a (mem_range.1 h)).2.2 (Rn a) T
  --> k : ∑ i ∈ range 5, ∫ (x : Space), (nZ i / ‖x - Rn i‖ - Wf (nZ i) (r0 i) (th i) (‖x - Rn i‖ ^ 2)) * v x ^ 2 ≤ ∑ i ∈ range 5, ∫ (x : Space), Th (r0 i) (th i) (Rn i) x * gradSq v x
  rw [← integral_finsetSum _ fun a h => ((Weight.sub (by fun_prop) (W_slow (Z_nn a) (F.1 a (mem_range.1 h)).1 (F.1 a (mem_range.1 h)).2.2 _).weight).mul_rapid (T.pow 2).rapid).integrable,
    ← integral_finsetSum _ fun a _ => ((Th_slow _ _ _).weight.mul_rapid T.gradSq.rapid).integrable] at k
  --> k : ∫ (a : Space), ∑ i ∈ range 5, (nZ i / ‖a - Rn i‖ - Wf (nZ i) (r0 i) (th i) (‖a - Rn i‖ ^ 2)) * v a ^ 2 ≤ ∫ (a : Space), ∑ i ∈ range 5, Th (r0 i) (th i) (Rn i) a * gradSq v a
  simp only [← sum_mul, sum_sub_distrib, ← Vn_eq, ← WW.eq_1, ← TT.eq_1] at k
  --> k : ∫ (a : Space), (Vn a - WW a) * v a ^ 2 ≤ ∫ (a : Space), TT a * gradSq v a
  rw [form₁_self (by fun_prop) T.trial]
  --> ⊢ ∫ (x : Space), EE v x ≤ (∫ (x : Space), gradSq v x) / 2 + ∫ (x : Space), (U0 x - Vn x) * v x ^ 2
  simp (disch := fun_prop) only [EE, sub_mul, integral_add, integral_sub, integral_const_mul] at k ⊢; /-> k : (∫ (a : Space), Vn a * v a ^ 2) - ∫ (a : Space), WW a * v a ^ 2 ≤ ∫ (a : Space), TT a * gradSq v a  ⊢ ((1 / 2 * ∫ (a : Space), gradSq v a) - ∫ (a : Space), TT a * gradSq v a) + ((∫ (a : Space), U0 a * v a ^ 2) - ∫ (a : Space), WW a * v a ^ 2) ≤ (∫ (a : Space), gradSq v a) / 2 + ((∫ (a : Space), U0 a * v a ^ 2) - ∫ (a : Space), Vn a * v a ^ 2) -/ linarith
omit G in lemma EE_rf (x) : EE v (rf x) = EE (fun y => v (rf y)) x := by
  have e (a) : ‖rf x-Rn a‖ = ‖x-Rn (if a = 3 then 4 else if a < 3 then a else 3)‖ := by
    rw [← rf.norm_map, map_sub, rf_rf]; congr 2; ext k
    --> k : Fin 3  ⊢ (rf (Rn a)).ofLp k = (Rn (if a = 3 then 4 else if a < 3 then a else 3)).ofLp k
    rcases a with _|_|_|_|a <;> fin_cases k <;> simp [rf_ap, Rn, nX, show ∀ a, ¬a+1+1+1+1 < 3 by omega]
  obtain ⟨p, q⟩ := F.2.2.2.1
  --> p : r0 3 = r0 4;  q : th 3 = th 4
  simp only [EE, U0, ← gs_rf, Ip_rf, TT, WW, Th, e]
  simp [sum_range_succ, p, q, nZ]; ring
lemma EE_out (x : Space) (o : ∃ k, 70 < |x k|) : 0 ≤ EE v x := by
  have g : gradSq (Ip sN) x = 0 := by have := fun v => S_out G o v id; simp only [id] at this; /-> this : ∀ (v : Space), pd v (fun y => Ip sN y) x = 0 -/ simp [gradSq, this]
  obtain ⟨k, o⟩ := o
  --> k : Fin 3;  o : 70 < |x.ofLp k|
  have d (a) : 65 ≤ ‖x-Rn a‖ := by
    have b : |Rn a k| ≤ 5 := by rw [Rn_ap, nX]; /-> ⊢ |if a = 0 then if ↑k = 0 then -4.614 else if ↑k = 1 then -64e-3 else 0 else if a = 1 then if ↑k = 0 then -0.883 else if ↑k = 1 then 0.117 else 0 else if a = 2 then if ↑k = 0 then 1.508 else if ↑k = 1 then 0.233 else 0 else if ↑k = 0 then 2.085 else if ↑k = 1 then -0.777 else if a = 3 then -1.54 else 1.54| ≤ 5 -/ split_ifs <;> norm_num [abs_le]
    have : |x k-Rn a k| ≤ _ := PiLp.norm_apply_le (x-Rn a) k
    --> this : |x.ofLp k - (Rn a).ofLp k| ≤ ‖x - Rn a‖
    linarith [abs_sub_abs_le_abs_sub (x k) (Rn a k)]
  have t : TT x = 0 := sum_eq_zero fun a h => if_neg (by linarith [d a, (F.1 a (mem_range.1 h)).2.1])
  have w : WW x ≤ ∑ a ∈ range 5, nZ a/65 := sum_le_sum fun a h => by
    --> a : ℕ;  h : a ∈ range 5  ⊢ Wf (nZ a) (r0 a) (th a) (‖x - Rn a‖ ^ 2) ≤ nZ a / 65
    obtain ⟨p, q, _⟩ := F.1 a (mem_range.1 h)
    --> p : 0 < r0 a;  q : r0 a < 1;  right✝ : 0 < th a
    rw [W_big p (by nlinarith [d a]), Real.sqrt_sq (norm_nonneg _)]; gcongr; /-> ⊢ 0 ≤ nZ a -/ exacts [Z_nn a, d a]
  have u := Ip_out G ⟨k, o.le⟩ fun n a b => (F.2.1 n a).resolve_left b
  --> u : Ip (fun n => 0.2) x ≤ Ip uN x
  rw [Ip_c] at u; norm_num [sum_range_succ, nZ] at w
  --> u : 0.2 ≤ Ip uN x;  w : WW x ≤ 1 / 5
  rw [EE, U0, g, t]; /-> ⊢ 0 ≤ (1 / 2 - 0) * gradSq v x + (Ip uN x - 0 * (Ip sN x)⁻¹ ^ 2 / 8 - WW x) * v x ^ 2 -/ exact add_nonneg (by unfold gradSq; positivity) (mul_nonneg (by linarith) (sq_nonneg _))
lemma U0_cell (h : c < 172032) {t : V3} (o : ∀ k, 0 < t k ∧ t k < 1) : tri t (uC c) ≤ U0 (cP c t) := by
  have u : Un t := fun k => ⟨(o k).1.le, (o k).2.le⟩
  have sp := sc_pos G h
  --> sp : Co fun i j k => 0 < sN (cn c i j k)
  have s0 := tri_pos u sp
  --> s0 : 0 < tri t fun i j k => sN (cn c i j k)
  have P (k) : pd (unit k) (Ip sN) (cP c t)^2 ≤ ((cT c (Function.update t k 1) sN-cT c (Function.update t k 0) sN)/cH c k)^2 := by
    by_cases d : DifferentiableAt ℝ (Ip sN) (cP c t); swap
    --> d : ¬DifferentiableAt ℝ (Ip sN) (cP c t)
    · simp [pd, fderiv_zero_of_not_differentiableAt d, sq_nonneg]
    --> d : DifferentiableAt ℝ (Ip sN) (cP c t)
    have a := pt_der (v := Ip sN) (l := cL c) (h := cH c) k t (t k) (by simpa [cP] using d)
    --> a : HasDerivAt (fun x => Ip sN (Pt (cL c) (cH c) (Function.update t k x))) (cH c k * pd (unit k) (Ip sN) (Pt (cL c) (cH c) (Function.update t k (t k)))) (t k)
    have b := a.unique ((((hasDerivAt_id' (t k)).mul_const (cT c (Function.update t k 1) sN-cT c (Function.update t k 0) sN)).const_add (cT c (Function.update t k 0) sN)).congr_of_eventuallyEq (by
      --> ⊢ (fun x => Ip sN (Pt (cL c) (cH c) (Function.update t k x))) =ᶠ[𝓝 (t k)] fun x => cT c (Function.update t k 0) sN + x * …
      filter_upwards [Icc_mem_nhds (o k).1 (o k).2] with x hx
      --> x : ℝ;  hx : x ∈ Set.Icc 0 1
      --> ⊢ Ip sN (Pt (cL c) (cH c) (Function.update t k x)) = cT c (Function.update t k 0) sN + x * (cT c (Function.update t k 1) sN - cT c (Function.update t k 0) sN)
      rw [← cP, Ip_cell G h fun j => by by_cases e : j = k <;> simp [e, hx.1, hx.2, u j]]
      --> ⊢ cT c (Function.update t k x) sN = …
      fin_cases k <;> simp [cT, tri, lp] <;> ring))
    --> b : cH c k * pd (unit k) (Ip sN) (Pt (cL c) (cH c) (Function.update t k (t k))) = 1 * (cT c (Function.update t k 1) sN - cT c (Function.update t k 0) sN)
    rw [one_mul] at b; rw [← b]; /-> b : … = cT c (Function.update t k 1) sN - cT c (Function.update t k 0) sN  ⊢ pd (unit k) (Ip sN) (cP c t) ^ 2 ≤ (cH c k * pd (unit k) (Ip sN) (Pt (cL c) (cH c) (Function.update t k (t k))) / cH c k) ^ 2 -/ simp [(H_pos G h k).ne', cP]
  have X : gradSq (Ip sN) (cP c t)/cT c t sN ≤ tri t (gq c) := by
    unfold gq; simp only [gradSq, Fin.sum_univ_three, add_div, tri_add]
    --> ⊢ pd (unit 0) (Ip sN) (cP c t) ^ 2 / cT c t sN + pd (unit 1) (Ip sN) (cP c t) ^ 2 / cT c t sN + pd (unit 2) (Ip sN) (cP c t) ^ 2 / cT c t sN ≤ ((tri t fun i j k => ((sN (cn c 1 j k) - sN (cn c 0 j k)) / ch c 0) ^ 2 / sN (cn c i j k)) + tri t fun i j k => ((sN (cn c i 1 k) - sN (cn c i 0 k)) / ch c 1) ^ 2 / sN (cn c i j k)) + tri t fun i j k => ((sN (cn c i j 1) - sN (cn c i j 0)) / ch c 2) ^ 2 / sN (cn c i j k)
    refine add_le_add (add_le_add ?_ ?_) ?_ <;>
      refine le_trans (div_le_div_of_nonneg_right ((P _).trans_eq (congrArg (·^2) ?_)) s0.le) (tri_cs u sp _) <;> simp [cT, tri, lp, cH] <;> ring
  have X := (pow_le_pow_left₀ (div_nonneg (by unfold gradSq; positivity) s0.le) X 2).trans (tri_sq u _)
  --> X : (gradSq (Ip sN) (cP c t) / tri t fun i j k => sN (cn c i j k)) ^ 2 ≤ tri t fun i j k => gq c i j k ^ 2
  have Y := (pow_le_pow_left₀ (by positivity) (tri_inv u sp) 2).trans (tri_sq u _)
  --> Y : (1 / tri t fun i j k => sN (cn c i j k)) ^ 2 ≤ tri t fun i j k => (1 / sN (cn c i j k)) ^ 2
  have k := (F.2.2.1 c h).2.1
  --> k : 0 < KA c
  unfold uC; simp only [tri_sub, tri_div, tri_add, tri_mul, U0, Ip_cell G h u, cT] at X ⊢
  --> ⊢ (tri t fun i j k => uN (cn c i j k)) - ((KA c * tri t fun i j k => gq c i j k ^ 2) + (tri t fun i j k => (1 / sN (cn c i j k)) ^ 2) / KA c) / 16 ≤ (tri t fun i j k => uN (cn c i j k)) - gradSq (Ip sN) (cP c t) * (tri t fun i j k => sN (cn c i j k))⁻¹ ^ 2 / 8
  have A (x y : ℝ) : 2*x*y ≤ KA c*x^2+y^2/KA c := by field_simp; /-> ⊢ 2 * x * y * KA c ≤ x ^ 2 * KA c ^ 2 + y ^ 2 -/ linarith [sq_nonneg (KA c*x-y)]
  linear_combination (mul_le_mul_of_nonneg_left X k.le + div_le_div_of_nonneg_right Y k.le + A (gradSq (Ip sN) (cP c t)/tri t fun i j k => sN (cn c i j k)) (1/tri t fun i j k => sN (cn c i j k)))/16
lemma TT_cell (h : c < 172032) {t} (u : Un t) : TT (cP c t) ≤ tC c := by
  refine sum_le_sum fun a m => ?_
  --> a : ℕ;  m : a ∈ range 5
  --> ⊢ Th (r0 a) (th a) (Rn a) (cP c t) ≤ if ∑ k ∈ range 3, max 0 (max (clo c k - nX a k) (nX a k - clo c k - ch c k)) ^ 2 < r0 a ^ 2 then th a else 0
  unfold Th; split_ifs with p q q <;> try rfl
  --> p : ‖cP c t - Rn a‖ < r0 a
  --> q : ¬∑ k ∈ range 3, max 0 (max (clo c k - nX a k) (nX a k - clo c k - ch c k)) ^ 2 < r0 a ^ 2
  --> ⊢ th a ≤ 0
  · refine (q (lt_of_le_of_lt ?_ (pow_lt_pow_left₀ p (norm_nonneg _) two_ne_zero))).elim
    --> ⊢ ∑ k ∈ range 3, max 0 (max (clo c k - nX a k) (nX a k - clo c k - ch c k)) ^ 2 ≤ ‖cP c t - Rn a‖ ^ 2
    rw [EuclideanSpace.norm_sq_eq, sum_range]; refine sum_le_sum fun k _ => pow_le_pow_left₀ (le_max_left _ _) ?_ 2
    --> k : Fin 3;  x✝ : k ∈ univ
    --> ⊢ max 0 (max (clo c ↑k - nX a ↑k) (nX a ↑k - clo c ↑k - ch c ↑k)) ≤ ‖(cP c t - Rn a).ofLp k‖
    have := H_pos G h k; have u := u k
    --> this : 0 < cH c k;  u : 0 ≤ t k ∧ t k ≤ 1
    simp only [PiLp.sub_apply, cP, Pt_ap, Rn_ap, cL, cH, Real.norm_eq_abs] at this ⊢
    --> this : 0 < ch c ↑k
    --> ⊢ max 0 (max (clo c ↑k - nX a ↑k) (nX a ↑k - clo c ↑k - ch c ↑k)) ≤ |clo c ↑k + ch c ↑k * t k - nX a ↑k|
    exact max_le (abs_nonneg _) (max_le (le_abs.2 (.inl (by nlinarith))) (le_abs.2 (.inr (by nlinarith))))
  --> p : ¬‖cP c t - Rn a‖ < r0 a
  --> q : ∑ k ∈ range 3, max 0 (max (clo c k - nX a k) (nX a k - clo c k - ch c k)) ^ 2 < r0 a ^ 2
  --> ⊢ 0 ≤ th a
  · exact (F.1 a (mem_range.1 m)).2.2.le
def ef (c : ℕ) (t : V3) := tri t (uC c)-WW (cP c t)+LA c
omit G in lemma ef_sub (i j k : ℕ) {t} (u : Un t) : tri t (fun p q r => eC c (i+p) (j+q) (k+r)) ≤ ef c ![(i+t 0)/4, (j+t 1)/4, (k+t 2)/4] := by
  simp only [eC, ef, tri_add, tri_sub, tri_c, tri_sum]
  refine add_le_add (sub_le_sub (le_of_eq (by simp [tri, lp, Numerics.lerp]; ring)) (sum_le_sum fun a m => ?_)) le_rfl
  --> a : ℕ;  m : a ∈ range 5
  --> ⊢ Wf (nZ a) (r0 a) (th a) (‖cP c … - Rn a‖ ^ 2) ≤ tri t fun i_1 j_1 k_1 => ghere (nZ a) (r0 a) (th a) (dz c a 0 (i + i_1) + dz c a 1 (j + j_1) + dz c a 2 (k + k_1))
  obtain ⟨p, q, r⟩ := F.1 a (mem_range.1 m)
  --> p : 0 < r0 a;  q : r0 a < 1;  r : 0 < th a
  have e (z) : ghere (nZ a) (r0 a) (th a) z = Wf (nZ a) (r0 a) (th a) z := by
    unfold ghere; split_ifs; rw [W_big p (by nlinarith)]; /-> h✝ : ¬z > 1  ⊢ Wf (nZ a) (r0 a) (th a) z = Wf (nZ a) (r0 a) (th a) z -/ rfl
  simp only [e]
  --> ⊢ … ≤ tri t fun i_1 j_1 k_1 => Wf (nZ a) (r0 a) (th a) …
  obtain ⟨g, g0, b⟩ := W_tan (Z_nn a) p r (‖cP c ![(i+t 0)/4, (j+t 1)/4, (k+t 2)/4]-Rn a‖^2)
  --> g : ℝ;  g0 : 0 ≤ g
  --> b : ∀ (y : ℝ), Wf (nZ a) (r0 a) (th a) (‖cP c ![(↑i + t 0) / 4, (↑j + t 1) / 4, (↑k + t 2) / 4] - Rn a‖ ^ 2) + g * ‖cP c ![(↑i + t 0) / 4, (↑j + t 1) / 4, (↑k + t 2) / 4] - Rn a‖ ^ 2 - g * y ≤ Wf (nZ a) (r0 a) (th a) y
  refine le_trans ?_ (tri_mono u fun _ _ _ _ _ _ => b _)
  --> ⊢ … ≤ tri t fun x x_1 x_2 => Wf (nZ a) (r0 a) (th a) (‖cP c ![(↑i + t 0) / 4, (↑j + t 1) / 4, (↑k + t 2) / 4] - Rn a‖ ^ 2) + g * ‖cP c ![(↑i + t 0) / 4, (↑j + t 1) / 4, (↑k + t 2) / 4] - Rn a‖ ^ 2 - g * (dz c a 0 (i + x) + dz c a 1 (j + x_1) + dz c a 2 (k + x_2))
  rw [tri_sub, tri_c, tri_mul, le_sub_iff_add_le]; refine add_le_add le_rfl (mul_le_mul_of_nonneg_left ?_ g0)
  --> ⊢ (tri t fun x x_1 x_2 => … + dz c a 2 (k + x_2)) ≤ ‖cP c ![(↑i + t 0) / 4, (↑j + t 1) / 4, (↑k + t 2) / 4] - Rn a‖ ^ 2
  rw [nsq]; simp [tri, lp, dz, cP, Rn_ap, cL, cH]
  linarith [sq_nonneg (ch c 0*(t 0-1/2)), sq_nonneg (ch c 1*(t 1-1/2)), sq_nonneg (ch c 2*(t 2-1/2))]
omit G in lemma ef_pot (h : c < 172032) (T : Test v) : av (cL c) (cH c) v^2/hC c ≤ ∫ t, ef c t*v (cP c t)^2 ∂mu := by
  obtain ⟨_, _, h0, _, e0⟩ := F.2.2.1 c h
  --> left✝² : 0 ≤ LA c;  left✝¹ : 0 < KA c;  h0 : 0 < hC c;  left✝ : ∀ k < 3, 0 < kC c k
  --> e0 : ∀ i < 5, ∀ j < 5, ∀ k < 5, 0 < eC c i j k
  have cv := T.continuous; have cw := WW_cont F
  --> cv : Continuous v;  cw : Continuous WW
  have ce : Continuous (ef c) := by unfold ef cP; /-> ⊢ Continuous fun t => tri t (uC c) - WW (Pt (cL c) (cH c) t) + LA c -/ fun_prop
  have K (b : ℝ) : ∫ t, (2*b*v (cP c t)-ef c t*v (cP c t)^2) ∂mu ≤ b^2*hC c := by
    unfold cP
    --> ⊢ ∫ (t : V3), 2 * b * v (Pt (cL c) (cH c) t) - ef c t * v (Pt (cL c) (cH c) t) ^ 2 ∂mu ≤ b ^ 2 * hC c
    rw [mu_sub (by fun_prop), hC, show ∀ x : ℝ, b^2*(x/512) = b^2/8*x/64 from fun _ => by ring]
    refine div_le_div_of_nonneg_right ?_ (by norm_num)
    --> ⊢ ∑ i ∈ range 4, ∑ j ∈ range 4, ∑ k ∈ range 4, ∫ (t : V3), 2 * b * v (Pt (cL c) (cH c) ![(↑i + t 0) / 4, (↑j + t 1) / 4, (↑k + t 2) / 4]) - ef c ![(↑i + t 0) / 4, (↑j + t 1) / 4, (↑k + t 2) / 4] * v (Pt (cL c) (cH c) ![(↑i + t 0) / 4, (↑j + t 1) / 4, (↑k + t 2) / 4]) ^ 2 ∂mu ≤ b ^ 2 / 8 * ∑ i ∈ range 4, ∑ j ∈ range 4, ∑ k ∈ range 4, ∑ p ∈ range 2, ∑ q ∈ range 2, ∑ r ∈ range 2, 1 / eC c (i + p) (j + q) (k + r)
    rw [mul_sum]; refine sum_le_sum fun i hi => ?_
    --> i : ℕ;  hi : i ∈ range 4  ⊢ … ≤ b ^ 2 / 8 * …
    rw [mul_sum]; refine sum_le_sum fun j hj => ?_
    --> j : ℕ;  hj : j ∈ range 4  ⊢ … ≤ b ^ 2 / 8 * …
    rw [mul_sum]; refine sum_le_sum fun k hk => ?_
    --> k : ℕ;  hk : k ∈ range 4  ⊢ … ≤ b ^ 2 / 8 * …
    rw [mem_range] at hi hj hk
    --> hi : i < 4;  hj : j < 4;  hk : k < 4
    refine (mu_mono (g := fun t => b^2*tri t fun p q r => 1/eC c (i+p) (j+q) (k+r)) (by fun_prop) (by fun_prop) fun t u => ?_).trans_eq (by rw [integral_const_mul, mu_tri, S8]; /-> ⊢ b ^ 2 * ((∑ i_1 ∈ range 2, ∑ j_1 ∈ range 2, ∑ k_1 ∈ range 2, 1 / eC c (i + i_1) (j + j_1) (k + k_1)) / 8) = … -/ ring)
    --> t : V3;  u : Un t  ⊢ … ≤ b ^ 2 * tri t fun p q r => 1 / eC c (i + p) (j + q) (k + r)
    have p : Co fun p q r => 0 < eC c (i+p) (j+q) (k+r) := fun _ _ _ _ _ _ => by apply e0 <;> omega
    have A {x y : ℝ} (v) (p : 0 < x) (q : x ≤ y) : 2*b*v-y*v^2 ≤ b^2*(1/x) := by
      field_simp; /-> ⊢ v * (2 * b - v * y) * x ≤ b ^ 2 -/ linarith [sq_nonneg (b-x*v), mul_le_mul_of_nonneg_left q (mul_nonneg p.le (sq_nonneg v))]
    exact (A _ (tri_pos u p) (ef_sub F i j k u)).trans (mul_le_mul_of_nonneg_left (tri_inv u p) (sq_nonneg _))
  have K := K (av (cL c) (cH c) v/hC c)
  --> K : ∫ (t : V3), 2 * (av (cL c) (cH c) v / hC c) * v (cP c t) - ef c t * v (cP c t) ^ 2 ∂mu ≤ (av (cL c) (cH c) v / hC c) ^ 2 * hC c
  unfold cP at *
  --> K✝ : ∀ (b : ℝ), ∫ (t : V3), 2 * b * v (Pt (cL c) (cH c) t) - ef c t * v (Pt (cL c) (cH c) t) ^ 2 ∂mu ≤ b ^ 2 * hC c
  --> K : ∫ (t : V3), 2 * (av (cL c) (cH c) v / hC c) * v (Pt (cL c) (cH c) t) - ef c t * v (Pt (cL c) (cH c) t) ^ 2 ∂mu ≤ …
  --> ⊢ av (cL c) (cH c) v ^ 2 / hC c ≤ ∫ (t : V3), ef c t * v (Pt (cL c) (cH c) t) ^ 2 ∂mu
  rw [integral_sub (by ci) (by ci), integral_const_mul, ← av, sub_le_comm] at K
  --> K : 2 * (av (cL c) (cH c) v / hC c) * av (cL c) (cH c) v - … ≤ ∫ (a : V3), ef c a * v (Pt (cL c) (cH c) a) ^ 2 ∂mu
  exact le_trans (le_of_eq (by field_simp; ring)) K
def mm (v : Space → ℝ) (c : ℕ) := av (cL c) (cH c) v
def ff (v : Space → ℝ) (c : ℕ) := fc (cL c) (cH c) v
omit F in lemma vol_pos (h : c < 172032) : 0 < cvol c := mul_pos (mul_pos (H_pos G h 0) (H_pos G h 1)) (H_pos G h 2)
omit F in lemma cell_cov (h : c < 172032) (f : Space → ℝ) : ∫ x in cell c, f x = cvol c*∫ t, f (cP c t) ∂mu := cov (H_pos G h) f
lemma cC_pos (h : c < 172032) (k : Fin 3) : 0 < cC c k := by
  have := vol_pos G h; have : 0 < ch c k := H_pos G h k; have := (F.2.2.1 c h).2.2.2.1 k k.2
  --> this : 0 < kC c ↑k
  unfold cC; /-> ⊢ 0 < 2 * cvol c * kC c ↑k / ch c ↑k ^ 2 -/ positivity
lemma cell_le (h : c < 172032) (T : Test v) :
    dC c*mm v c^2+∑ k : Fin 3, cC c k*((ff v c k 0-mm v c)^2+(ff v c k 1-mm v c)^2) ≤ ∫ x in cell c, EE v x := by
  have cv := T.continuous; have cw := WW_cont F
  --> cv : Continuous v;  cw : Continuous WW
  have cg := T.gradSq.continuous
  --> cg : Continuous (gradSq v)
  have ce : Continuous (ef c) := by unfold ef cP; fun_prop
  have V := vol_pos G h
  --> V : 0 < cvol c
  have I : Integrable (fun t => EE v (cP c t)) mu := by
    have := TT_slow; have := WW_slow F; have := U0_slow G
    --> this✝¹ : Slow TT;  this✝ : Slow WW;  this : Slow U0
    have r : Rapid (EE v) := by unfold EE; /-> ⊢ Rapid fun x => (1 / 2 - TT x) * gradSq v x + (U0 x - WW x) * v x ^ 2 -/ fun_prop
    obtain ⟨C, b⟩ := r.decay 0
    --> C : ℝ;  b : ∀ (x : Space), (1 + ‖x‖) ^ 0 * |EE v x| ≤ C
    exact .of_bound (r.measurable.comp (Pt_c _ _).measurable).aestronglyMeasurable C (.of_forall fun t => by simpa using b _)
  have A : ∫ t, ((1/2-tC c)*gradSq v (cP c t)+ef c t*v (cP c t)^2-LA c*v (cP c t)^2) ∂mu ≤ ∫ t, EE v (cP c t) ∂mu := by
    refine integral_mono_ae (by unfold cP; ci) I (mu_ae.mono fun t o => ?_)
    --> t : V3;  o : ∀ (k : Fin 3), 0 < t k ∧ t k < 1  ⊢ (fun t => …) t ≤ (fun t => EE v (cP c t)) t
    simp only [EE, ef]
    --> ⊢ (1 / 2 - tC c) * gradSq v (cP c t) + (tri t (uC c) - WW (cP c t) + LA c) * v (cP c t) ^ 2 - LA c * v (cP c t) ^ 2 ≤ (1 / 2 - TT (cP c t)) * gradSq v (cP c t) + (U0 (cP c t) - WW (cP c t)) * v (cP c t) ^ 2
    linarith [mul_le_mul_of_nonneg_right (U0_cell G F h o) (sq_nonneg (v (cP c t))),
      mul_le_mul_of_nonneg_right (TT_cell G F h fun k => ⟨(o k).1.le, (o k).2.le⟩) (show 0 ≤ gradSq v (cP c t) by unfold gradSq; /-> ⊢ 0 ≤ ∑ k, pd (unit k) v (cP c t) ^ 2 -/ positivity)]
  rw [integral_sub (by unfold cP; ci) (by unfold cP; ci), integral_add (by unfold cP; ci) (by unfold cP; ci), integral_const_mul, integral_const_mul] at A
  --> A : (1 / 2 - tC c) * ∫ (a : V3), gradSq v (cP c a) ∂mu + ∫ (a : V3), ef c a * v (cP c a) ^ 2 ∂mu - LA c * ∫ (a : V3), v (cP c a) ^ 2 ∂mu ≤ ∫ (t : V3), EE v (cP c t) ∂mu
  unfold gradSq at A
  --> A : (1 / 2 - tC c) * ∫ (a : V3), ∑ k, pd (unit k) v (cP c a) ^ 2 ∂mu + … - … ≤ ∫ (t : V3), EE v (cP c t) ∂mu
  rw [integral_finsetSum _ fun k _ => mu_int (by have := (T.pd (unit k)).continuous; unfold cP; fun_prop)] at A
  --> A : (1 / 2 - tC c) * ∑ i, ∫ (a : V3), pd (unit i) v (cP c a) ^ 2 ∂mu + … - … ≤ ∫ (t : V3), EE v (cP c t) ∂mu
  have B := mul_le_mul_of_nonneg_left ((le_div_iff₀' (by positivity)).2 (poinc (cL c) (H_pos G h) T)) (F.2.2.1 c h).1
  --> B : LA c * ((av (cL c) (cH c) fun x => v x ^ 2) - av (cL c) (cH c) v ^ 2) ≤ LA c * ((∑ k, cH c k ^ 2 * av (cL c) (cH c) fun x => pd (unit k) v x ^ 2) / Real.pi ^ 2)
  have C (k : Fin 3) : cC c k*((ff v c k 0-mm v c)^2+(ff v c k 1-mm v c)^2) ≤ cvol c*kC c k*av (cL c) (cH c) fun x => pd (unit k) v x^2 := by
    refine (mul_le_mul_of_nonneg_left ((le_div_iff₀' two_pos).2 (face_le _ _ T k)) (cC_pos G F h k).le).trans_eq ?_
    --> ⊢ cC c ↑k * ((cH c k ^ 2 * …) / 2) = cvol c * kC c ↑k * av (cL c) (cH c) fun x => pd (unit k) v x ^ 2
    have := H_pos G h k; simp only [cC, cH] at this ⊢; /-> this : 0 < ch c ↑k  ⊢ 2 * cvol c * kC c ↑k / ch c ↑k ^ 2 * ((ch c ↑k ^ 2 * …) / 2) = … -/ field_simp
  have D := mul_le_mul_of_nonneg_left (add_le_add (add_le_add A B) (ef_pot F h T)) V.le
  rw [cell_cov G h]
  --> ⊢ … ≤ cvol c * ∫ (t : V3), EE v (cP c t) ∂mu
  simp only [Fin.sum_univ_three, mm, av, cP, kC, dC, cH] at C D ⊢
  --> C : ∀ (k : Fin 3), cC c ↑k * ((ff v c k 0 - ∫ (t : V3), v (Pt (cL c) (cH c) t) ∂mu) ^ 2 + (ff v c k 1 - ∫ (t : V3), v (Pt (cL c) (cH c) t) ∂mu) ^ 2) ≤ cvol c * (1 / 2 - tC c - LA c * ch c ↑k ^ 2 / Real.pi ^ 2) * ∫ (t : V3), pd (unit k) v (Pt (cL c) (cH c) t) ^ 2 ∂mu
  --> ⊢ (long)
  linear_combination D+C 0+C 1+C 2
end EA
end
end

-- Module Disc
def Disc.Facts : Prop :=
  (∀ «c» : ℕ, «c» < (172032 : ℕ) → (((Numerics.«blk» «c») < (336 : ℕ)) ∧ (((Numerics.«lpos» «c») < (729 : ℕ)) ∧ (((Numerics.«own» (Numerics.«lpos» «c»)) = (1 : ℕ)) ∧ ((Numerics.«vi» (Numerics.«blk» «c») (Numerics.«lpos» «c»)) = «c»))))) ∧
  (∀ «b» : ℕ, «b» < (336 : ℕ) → (∀ … (the rest restates the numerics in Lean)
section

end

-- Module DiscP
section
noncomputable section
namespace EA
open QM Finset Numerics
set_option maxHeartbeats 200000
lemma shift {N s : ℕ} {f : ℕ → ℝ} (h : ∀ c < N, ¬c+s < N → f c = 0) : ∑ c ∈ range N, (if s ≤ c then f (c-s) else 0) = ∑ c ∈ range N, f c := by
  rw [← sum_filter, ← sum_filter_of_ne (s := range N) (f := f) (p := fun c => c+s < N) fun c a b => by_contra fun n => b (h c (mem_range.1 a) n)]
  --> ⊢ ∑ a ∈ range N with s ≤ a, f (a - s) = ∑ x ∈ range N with x + s < N, f x
  apply sum_nbij' (·-s) (·+s) <;> simp <;> omega
def LB (N : ℕ) (s : ℕ → ℕ) (d : ℕ → ℝ) (g : ℕ → ℕ → ℝ) (x y : ℕ → ℝ) :=
  ∑ c ∈ range N, (d c*x c*y c+∑ k ∈ range 3, g c k*(x c-x (c+s k))*(y c-y (c+s k)))
lemma LB_form (N s d g) : IsForm (fun _ => True) (LB N s d g) := by
  refine ⟨⟨trivial, by simp⟩, fun x y _ _ => sum_congr rfl fun _ _ => by simp only [sum_range_succ, sum_range_zero]; ring, fun x _ t y z _ _ => ?_⟩
  --> x : ℕ → ℝ;  x✝² : True;  t : ℝ;  y z : ℕ → ℝ;  x✝¹ x✝ : True
  --> ⊢ LB N s d g x (t • y + z) = t * LB N s d g x y + LB N s d g x z
  unfold LB; rw [mul_sum, ← sum_add_distrib]; /-> ⊢ ∑ c ∈ range N, (d c * x c * (t • y + z) c + ∑ k ∈ range 3, g c k * (x c - x (c + s k)) * ((t • y + z) c - (t • y + z) (c + s k))) = ∑ x_1 ∈ range N, (t * (d x_1 * x x_1 * y x_1 + ∑ k ∈ range 3, g x_1 k * (x x_1 - x (x_1 + s k)) * (y x_1 - y (x_1 + s k))) + (d x_1 * x x_1 * z x_1 + ∑ k ∈ range 3, g x_1 k * (x x_1 - x (x_1 + s k)) * (z x_1 - z (x_1 + s k)))) -/ exact sum_congr rfl fun _ _ => by simp [sum_range_succ]; /-> x✝ : x✝¹ ∈ range N  ⊢ (long) -/ ring
lemma sh3 {N} {s : ℕ → ℕ} {g : ℕ → ℕ → ℝ} (h : ∀ k < 3, ∀ c < N, ¬c+s k < N → g c k = 0) (f : ℕ → ℕ → ℝ) {A B : ℕ → ℝ}
    (e : ∀ c < N, A c-B c = ∑ k ∈ range 3, ((if s k ≤ c then g (c-s k) k*f (c-s k) c else 0)-g c k*f c (c+s k))) :
    ∑ c ∈ range N, A c = ∑ c ∈ range N, B c := by
  rw [← sub_eq_zero, ← sum_sub_distrib, sum_congr rfl fun c a => e c (mem_range.1 a), sum_comm]
  --> ⊢ ∑ y ∈ range 3, ∑ x ∈ range N, ((if s y ≤ x then g (x - s y) y * f (x - s y) x else 0) - g x y * f x (x + s y)) = 0
  refine sum_eq_zero fun k a => ?_
  --> k : ℕ;  a : k ∈ range 3
  --> ⊢ ∑ x ∈ range N, ((if s k ≤ x then g (x - s k) k * f (x - s k) x else 0) - g x k * f x (x + s k)) = 0
  rw [sum_sub_distrib, sub_eq_zero, ← shift (s := s k) (f := fun c => g c k*f c (c+s k)) fun c p q => by simp [h k (mem_range.1 a) c p q]]
  --> ⊢ (∑ x ∈ range N, if s k ≤ x then g (x - s k) k * f (x - s k) x else 0) = ∑ c ∈ range N, if s k ≤ c then g (c - s k) k * f (c - s k) (c - s k + s k) else 0
  simp +contextual
lemma nb_ok {c k} (a : c < 172032) (b : k < 3) (h : cc c k+1 < NK k) : c+st k < 172032 := by
  interval_cases k <;> simp [cc, NK, st] at * <;> omega
lemma gC_z : ∀ k < 3, ∀ c < 172032, ¬c+st k < 172032 → gC c k = 0 := fun _ b _ a n => if_neg (mt (nb_ok a b) n)
def QQ (p : ℕ) := LB 172032 st (dd p) gC
lemma QQ_X (p r y) : QQ p (XV p r) y = ∑ c ∈ range 172032, PH p r c*y c := by
  unfold QQ LB
  --> ⊢ ∑ c ∈ range 172032, (dd p c * XV p r c * y c + ∑ k ∈ range 3, gC c k * (XV p r c - XV p r (c + st k)) * (y c - y (c + st k))) = ∑ c ∈ range 172032, PH p r c * y c
  refine sh3 gC_z (fun i j => (XV p r i-XV p r j)*y j) fun c a => ?_
  --> c : ℕ;  a : c < 172032
  --> ⊢ dd p c * XV p r c * y c + … - PH p r c * y c = ∑ k ∈ range 3, ((if st k ≤ c then gC (c - st k) k * ((XV p r (c - st k) - XV p r c) * y c) else 0) - gC c k * ((XV p r c - XV p r (c + st k)) * y (c + st k)))
  rw [PH, add_mul, add_sub_add_left_eq_sub, sum_mul, ← sum_sub_distrib]
  --> ⊢ ∑ x ∈ range 3, (gC c x * (XV p r c - XV p r (c + st x)) * (y c - y (c + st x)) - ((if c + st x < 172032 then gC c x * (XV p r c - XV p r (c + st x)) else 0) - if st x ≤ c then gC (c - st x) x * (XV p r (c - st x) - XV p r c) else 0) * y c) = …
  refine sum_congr rfl fun k b => ?_
  --> k : ℕ;  b : k ∈ range 3
  --> ⊢ gC c k * (XV p r c - XV p r (c + st k)) * (y c - y (c + st k)) - ((if c + st k < 172032 then gC c k * (XV p r c - XV p r (c + st k)) else 0) - if st k ≤ c then gC (c - st k) k * (XV p r (c - st k) - XV p r c) else 0) * y c = … - …
  by_cases n : c+st k < 172032
  --> n : c + st k < 172032
  · split_ifs <;> ring
  --> n : ¬c + st k < 172032
  · rw [gC_z k (mem_range.1 b) c a n]; /-> ⊢ 0 * (XV p r c - XV p r (c + st k)) * (y c - y (c + st k)) - ((if c + st k < 172032 then 0 * (XV p r c - XV p r (c + st k)) else 0) - …) * y c = … - 0 * … -/ split_ifs <;> ring
def yy (p : ℕ) (m : ℕ → ℝ) (i : ℕ) := ∑ e ∈ range 64, yP p i e*m (yc p i e)
def xx (b : ℕ) (m : ℕ → ℝ) (l : ℕ) := if vi b l < 172032 then m (vi b l) else 0
variable (F : Disc.Facts) {p b : ℕ}
include F
lemma lA_q (hb : b < 336) (x) : quad 729 (lA p b) x = LB 729 sb (ld p b) (lg b) x x := by
  have z : ∀ k < 3, ∀ c < 729, ¬c+sb k < 729 → lg b c k = 0 := fun k a c d n => if_neg fun o => n (((F.2.1 b hb c d).neg_resolve_left o).2.2.2 k a).1
  refine sh3 z (fun _ j => x j^2) fun i a => ?_
  --> i : ℕ;  a : i < 729
  --> ⊢ ∑ j ∈ range 729, x i * lA p b i j * x j - (ld p b i * x i * x i + ∑ k ∈ range 3, lg b i k * (x i - x (i + sb k)) * (x i - x (i + sb k))) = ∑ k ∈ range 3, ((if sb k ≤ i then lg b (i - sb k) k * x i ^ 2 else 0) - lg b i k * x (i + sb k) ^ 2)
  have e (j) : lA p b i j = (if j = i then ld p b i+∑ k ∈ range 3, (lg b i k+if sb k ≤ i then lg b (i-sb k) k else 0) else 0)
      + ∑ k ∈ range 3, if j = i+sb k then -2*lg b i k else 0 := by
    unfold lA; generalize ld p b i+_ = D
    --> D : ℝ
    --> ⊢ (if j = i then D else if j = i + 81 then -2 * lg b i 0 else if j = i + 9 then -2 * lg b i 1 else if j = i + 1 then -2 * lg b i 2 else 0) = (if j = i then D else 0) + …
    simp [sum_range_succ, sb]; /-> ⊢ (if j = i then D else if j = i + 81 then -(2 * lg b i 0) else if j = i + 9 then -(2 * lg b i 1) else if j = i + 1 then -(2 * lg b i 2) else 0) = (if j = i then D else 0) + (((if j = i + 81 then -(2 * lg b i 0) else 0) + if j = i + 9 then -(2 * lg b i 1) else 0) + if j = i + 1 then -(2 * lg b i 2) else 0) -/ split_ifs <;> first | omega | ring
  have f (k) (h : k < 3) : (∑ j ∈ range 729, x i*(if j = i+sb k then -2*lg b i k else 0)*x j) = x i*(-2*lg b i k)*x (i+sb k) := by
    by_cases n : i+sb k < 729
    --> n : i + sb k < 729
    · simp [n]
    --> n : ¬i + sb k < 729
    · simp [z k h i a n]
  simp only [e, sum_range_succ _ 2, sum_range_succ _ 1, sum_range_one, mul_add, add_mul, sum_add_distrib, f, Nat.reduceLT]
  simp only [mul_ite, ite_mul, mul_zero, zero_mul, sum_ite_eq', mem_range, a, if_true]
  split_ifs <;> ring
lemma split (m) : ∑ b ∈ range 336, LB 729 sb (ld p b) (lg b) (xx b m) (xx b m) = QQ p m m := by
  unfold QQ LB
  --> ⊢ ∑ b ∈ range 336, ∑ c ∈ range 729, (ld p b c * xx b m c * xx b m c + ∑ k ∈ range 3, lg b c k * (xx b m c - xx b m (c + sb k)) * (xx b m c - xx b m (c + sb k))) = ∑ c ∈ range 172032, (dd p c * m c * m c + ∑ k ∈ range 3, gC c k * (m c - m (c + st k)) * (m c - m (c + st k)))
  rw [← sum_product', ← sum_filter_of_ne (p := fun q => own q.2 = 1) (fun q _ => not_imp_comm.1 fun n => by simp +contextual [ld, lg, n, xx])]
  --> ⊢ ∑ x ∈ range 336 ×ˢ range 729 with own x.2 = 1, (ld p x.1 x.2 * xx x.1 m x.2 * xx x.1 m x.2 + ∑ k ∈ range 3, lg x.1 x.2 k * (xx x.1 m x.2 - xx x.1 m (x.2 + sb k)) * (xx x.1 m x.2 - xx x.1 m (x.2 + sb k))) = …
  have K {q : ℕ × ℕ} (h : q ∈ (range 336 ×ˢ range 729).filter fun q => own q.2 = 1) :=
    (F.2.1 _ (mem_range.1 (mem_product.1 (mem_filter.1 h).1).1) _ (mem_range.1 (mem_product.1 (mem_filter.1 h).1).2)).neg_resolve_left (mem_filter.1 h).2
  --> K : ∀ {q : ℕ × ℕ}, q ∈ {q ∈ range 336 ×ˢ range 729 | own q.2 = 1} → vi q.1 q.2 < 172032 ∧ blk (vi q.1 q.2) = q.1 ∧ lpos (vi q.1 q.2) = q.2 ∧ ∀ k < 3, q.2 + sb k < 729 ∧ (¬cc (vi q.1 q.2) k + 1 < NK k ∨ vi q.1 (q.2 + sb k) = vi q.1 q.2 + st k)
  refine sum_nbij' (fun q => vi q.1 q.2) (fun c => (blk c, lpos c)) (fun q h => mem_range.2 (K h).1) (fun c h => ?_)
    (fun q h => Prod.ext (K h).2.1 (K h).2.2.1) (fun c h => (F.1 c (mem_range.1 h)).2.2.2) fun q h => ?_
  --> c : ℕ;  h : c ∈ range 172032  ⊢ (blk c, lpos c) ∈ {x ∈ range 336 ×ˢ range 729 | own x.2 = 1}
  · obtain ⟨a, b, c, _⟩ := F.1 c (mem_range.1 h); simp only [mem_filter, mem_product, mem_range]; /-> h : c✝ ∈ range 172032;  a : blk c✝ < 336;  b : lpos c✝ < 729;  c : own (lpos c✝) = 1;  right✝ : vi (blk c✝) (lpos c✝) = c✝  ⊢ (blk c✝ < 336 ∧ lpos c✝ < 729) ∧ own (lpos c✝) = 1 -/ exact ⟨⟨a, b⟩, c⟩
  --> q : ℕ × ℕ;  h : q ∈ {x ∈ range 336 ×ˢ range 729 | own x.2 = 1}
  --> ⊢ ld p q.1 q.2 * xx q.1 m q.2 * xx q.1 m q.2 + ∑ k ∈ range 3, lg q.1 q.2 k * (xx q.1 m q.2 - xx q.1 m (q.2 + sb k)) * (xx q.1 m q.2 - xx q.1 m (q.2 + sb k)) = dd p (vi q.1 q.2) * m (vi q.1 q.2) * m (vi q.1 q.2) + ∑ k ∈ range 3, gC (vi q.1 q.2) k * (m (vi q.1 q.2) - m (vi q.1 q.2 + st k)) * (m (vi q.1 q.2) - m (vi q.1 q.2 + st k))
  simp only [ld, lg, xx, (mem_filter.1 h).2, (K h).1, if_true]
  --> ⊢ … + ∑ x ∈ range 3, gC (vi q.1 q.2) x * (m (vi q.1 q.2) - if vi q.1 (q.2 + sb x) < 172032 then m (vi q.1 (q.2 + sb x)) else 0) * (m (vi q.1 q.2) - if vi q.1 (q.2 + sb x) < 172032 then m (vi q.1 (q.2 + sb x)) else 0) = dd p (vi q.1 q.2) * m (vi q.1 q.2) * m (vi q.1 q.2) + …
  refine congrArg _ (sum_congr rfl fun k a => ?_)
  --> k : ℕ;  a : k ∈ range 3
  --> ⊢ gC (vi q.1 q.2) k * (m (vi q.1 q.2) - if vi q.1 (q.2 + sb k) < 172032 then m (vi q.1 (q.2 + sb k)) else 0) * (m (vi q.1 q.2) - if vi q.1 (q.2 + sb k) < 172032 then m (vi q.1 (q.2 + sb k)) else 0) = …
  rw [mem_range] at a
  --> a : k < 3
  by_cases n : cc (vi q.1 q.2) k+1 < NK k
  --> n : cc (vi q.1 q.2) k + 1 < NK k
  · rw [((K h).2.2.2 k a).2.neg_resolve_left n, if_pos (nb_ok (K h).1 a n)]
  --> n : ¬cc (vi q.1 q.2) k + 1 < NK k
  · simp [gC, n]
lemma bR_q (hp : p < 2) (hb : b < 336) (m) : quad 729 (bR p b) (xx b m) = quad (nS p b) (bW p b) fun s => yy p m (gi p b s) := by
  have y (s) (h : s ∈ range (nS p b)) : yy p m (gi p b s) = ∑ l ∈ range 729, bP p b l s*xx b m l := by
    rw [mem_range] at h
    --> h : s < nS p b
    have K := fun e a => (F.2.2.1 p hp b hb s h).2.2 e (mem_range.1 a)
    --> K : ∀ e ∈ range 64, flp (sd p b s) e < 729 ∧ onf (flp (sd p b s) e) = 1 ∧ vi b (flp (sd p b s) e) = yc p (gi p b s) e ∧ yc p (gi p b s) e < 172032
    have (l : ℕ) : bP p b l s = ∑ e ∈ range 64, if flp (sd p b s) e = l then yP p (gi p b s) e else 0 := by
      rw [bP, ite_eq_right_iff]; refine fun o => (sum_eq_zero fun e a => if_neg ?_).symm
      --> o : onf l = 0 ∨ nS p b ≤ s;  e : ℕ;  a : e ∈ range 64  ⊢ ¬flp (sd p b s) e = l
      rintro rfl; have := (K e a).2.1; /-> o : onf (flp (sd p b s) e) = 0 ∨ nS p b ≤ s;  this : onf (flp (sd p b s) e) = 1  ⊢ False -/ omega
    simp only [this, sum_mul]; rw [sum_comm]
    --> ⊢ yy p m (gi p b s) = ∑ y ∈ range 64, ∑ x ∈ range 729, (if flp (sd p b s) y = x then yP p (gi p b s) y else 0) * xx b m x
    exact sum_congr rfl fun e a => by simp only [ite_mul, zero_mul, sum_ite_eq, mem_range, xx, K e a, if_true]
  have r (i j) : bR p b i j = ∑ s ∈ range (nS p b), ∑ t ∈ range (nS p b), bP p b i s*(bW p b s t*bP p b j t) := by
    rw [bR]; split_ifs with o
    --> o : onf i = 0 ∨ onf j = 0
    --> ⊢ 0 = ∑ s ∈ range (nS p b), ∑ t ∈ range (nS p b), bP p b i s * (bW p b s t * bP p b j t)
    · rcases o with o|o <;> simp [bP, o]
    --> o : ¬(onf i = 0 ∨ onf j = 0)  ⊢ ∑ s ∈ range (nS p b), bP p b i s * bQ p b j s = …
    · exact sum_congr rfl fun s h => by rw [bQ, if_neg (by rw [mem_range] at h; omega), mul_sum]
  generalize 729 = N at y ⊢
  --> N : ℕ;  y : ∀ s ∈ range (nS p b), yy p m (gi p b s) = ∑ l ∈ range N, bP p b l s * xx b m l
  --> ⊢ quad N (bR p b) (xx b m) = quad (nS p b) (bW p b) fun s => yy p m (gi p b s)
  simp only [quad, r, mul_sum, sum_mul]
  --> ⊢ ∑ x ∈ range N, ∑ x_1 ∈ range N, ∑ x_2 ∈ range (nS p b), ∑ i ∈ range (nS p b), xx b m x * (bP p b x x_2 * (bW p b x_2 i * bP p b x_1 i)) * xx b m x_1 = ∑ x ∈ range (nS p b), ∑ x_1 ∈ range (nS p b), yy p m (gi p b x) * bW p b x x_1 * yy p m (gi p b x_1)
  simp only [sum_comm (s := range N) (t := range (nS p b))]
  --> ⊢ ∑ x ∈ range (nS p b), ∑ y ∈ range (nS p b), ∑ x_1 ∈ range N, ∑ x_2 ∈ range N, xx b m x_1 * (bP p b x_1 x * (bW p b x y * bP p b x_2 y)) * xx b m x_2 = …
  refine sum_congr rfl fun s a => sum_congr rfl fun t c => ?_
  --> s : ℕ;  a : s ∈ range (nS p b);  t : ℕ;  c : t ∈ range (nS p b)
  --> ⊢ ∑ x ∈ range N, ∑ x_1 ∈ range N, xx b m x * (bP p b x s * (bW p b s t * bP p b x_1 t)) * xx b m x_1 = yy p m (gi p b s) * bW p b s t * yy p m (gi p b t)
  rw [y s a, y t c, sum_mul, sum_mul_sum]; /-> ⊢ … = ∑ i ∈ range N, ∑ j ∈ range N, bP p b i s * xx b m i * bW p b s t * (bP p b j t * xx b m j) -/ exact sum_congr rfl fun _ _ => sum_congr rfl fun _ _ => by ring
lemma gE_q (hp : p < 2) (hb : b < 336) (y) : quad (NY p) (gE p b) y = quad (nS p b) (bW p b) fun s => y (gi p b s) := by
  have A := fun s h => F.2.2.1 p hp b hb s (mem_range.1 h)
  --> A : ∀ s ∈ range (nS p b), gi p b s < NY p ∧ gpos p b (gi p b s) = s ∧ ∀ e < 64, flp (sd p b s) e < 729 ∧ onf (flp (sd p b s) e) = 1 ∧ vi b (flp (sd p b s) e) = yc p (gi p b s) e ∧ yc p (gi p b s) e < 172032
  have K (f : ℕ → ℝ) (z : ∀ i, ¬gpos p b i < nS p b → f i = 0) : ∑ i ∈ range (NY p), f i = ∑ s ∈ range (nS p b), f (gi p b s) := by
    refine (sum_of_injOn (gi p b) (fun s a t c e => by rw [← (A s a).2.1, e, (A t c).2.1]) (fun s a => mem_range.2 (A s a).1) (fun i a n => z i fun o => n ?_) fun _ _ => rfl).symm
    --> i : ℕ;  a : i ∈ range (NY p);  n : i ∉ gi p b '' ↑(range (nS p b));  o : gpos p b i < nS p b
    --> ⊢ i ∈ gi p b '' ↑(range (nS p b))
    exact ⟨_, mem_range.2 o, (((F.2.2.2.1 p hp i (mem_range.1 a)).2.2 b hb).neg_resolve_left o).1⟩
  rw [quad, K _ fun i n => by simp [gE, n]]; refine sum_congr rfl fun s a => ?_
  --> s : ℕ;  a : s ∈ range (nS p b)
  --> ⊢ ∑ j ∈ range (NY p), y (gi p b s) * gE p b (gi p b s) j * y j = ∑ j ∈ range (nS p b), (fun s => y (gi p b s)) s * bW p b s j * (fun s => y (gi p b s)) j
  rw [K _ fun i n => by simp [gE, n]]; refine sum_congr rfl fun t c => ?_
  --> t : ℕ;  c : t ∈ range (nS p b)
  --> ⊢ y (gi p b s) * gE p b (gi p b s) (gi p b t) * y (gi p b t) = (fun s => y (gi p b s)) s * bW p b s t * (fun s => y (gi p b s)) t
  simp [gE, (A s a).2.1, (A t c).2.1, mem_range.1 a, mem_range.1 c]
lemma disc (hp : p < 2) (m) : 0 ≤ QQ p m m+∑ r ∈ range (KN p), (∑ c ∈ range 172032, PH p r c*m c)^2 := by
  have f : IsForm _ (QQ p) := LB_form _ _ _ _
  --> f : IsForm (fun x => True) (QQ p)
  have I : IndexLE (fun _ => True) (fun m => QQ p m m) (KN p) := by
    refine .of_psd f.toIsSubspace (ℓ := fun i m => yy p m i) (fun i _ t x y _ _ => by simp [yy, mul_add, sum_add_distrib, mul_sum, mul_left_comm]) (fun m _ => ?_) (F.2.2.2.2.2.1 p hp)
    --> x✝ : True
    --> ⊢ (quad (NY p) (fun i j => gE p (yb p i 0) i j + gE p (yb p i 1) i j) fun i => yy p m i) ≤ QQ p m m
    rw [← split F, quad_congr (B := fun i j => ∑ b ∈ range 336, gE p b i j), quad_sum]
    --> ⊢ (∑ a ∈ range 336, quad (NY p) (gE p a) fun i => yy p m i) ≤ ∑ b ∈ range 336, LB 729 sb (ld p b) (lg b) (xx b m) (xx b m)
    · refine sum_le_sum fun b hb => ?_
      --> b : ℕ;  hb : b ∈ range 336
      --> ⊢ (quad (NY p) (gE p b) fun i => yy p m i) ≤ LB 729 sb (ld p b) (lg b) (xx b m) (xx b m)
      rw [mem_range] at hb
      --> hb : b < 336
      rw [← lA_q F hb, gE_q F hp hb, ← bR_q F hp hb, ← sub_nonneg, ← quad_sub]; /-> ⊢ 0 ≤ quad 729 (fun i j => lA p b i j - bR p b i j) (xx b m) -/ exact F.2.2.2.2.1 p hp b hb _
    --> ⊢ ∀ i < NY p, ∀ j < NY p, gE p (yb p i 0) i j + gE p (yb p i 1) i j = ∑ b ∈ range 336, gE p b i j
    intro i a j _
    --> i : ℕ;  a : i < NY p;  j : ℕ;  a✝ : j < NY p
    obtain ⟨x, y, z⟩ := F.2.2.2.1 p hp i a
    --> x : yb p i 1 < yb p i 0;  y : yb p i 0 < 336
    --> z : ∀ b < 336, ¬gpos p b i < nS p b ∨ gi p b (gpos p b i) = i ∧ (b = yb p i 0 ∨ b = yb p i 1)
    exact (sum_eq_add_of_mem (f := fun b => gE p b i j) _ _ (mem_range.2 y) (mem_range.2 (x.trans y)) x.ne' fun b h n => if_neg fun o => by have := z b (mem_range.1 h); tauto).symm
  --> I : IndexLE (fun x => True) (fun m => QQ p m m) (KN p)
  simpa only [QQ_X, div_one] using f.finite_rank_le I (u := XV p) (d := fun _ => 1) (by simp) (by simp) (by simpa only [QQ_X, Nat.cast_ite, Nat.cast_one, Nat.cast_zero] using F.2.2.2.2.2.2.1 p hp) m trivial
end EA
end
end

-- Module HF
def HF.Facts : Prop :=
  (∀ «p» : ℕ, «p» < (Numerics.«hM») → ((0 : ℝ) < (Numerics.«hE» «p»))) ∧
  (∀ «i» : ℕ, «i» < (7 : ℕ) → ((0 : ℝ) < (Numerics.«hW» «i» «i»))) ∧
  (((∑ «p» ∈ Finset.range (Numerics.«hM»), (∑ «q» ∈ Finset.range (Numerics.«hM»), (((Numerics.«hD» «p» «q») + (Numerics.«hD» «p» «q»)) * ((Numerics.«hT» «p» «q») - (∑ «a» ∈ Finset.range (5 : ℕ), ((Numerics.«nZ» «a») * (Numerics.«hV» «p» «q» «a»))))))) + ((∑ «p» ∈ Finset.range (Numerics.«hM»), (∑ «q» ∈ Finset.range (Numerics.«hM»), (∑ «r» ∈ Finset.range (Numerics.«hM»), (∑ «s» ∈ Finset.range (Numerics.«hM»), ((((((Numerics.«hD» «p» «q») + (Numerics.«hD» «p» «q»)) * ((Numerics.«hD» «r» «s») + (Numerics.«hD» «r» «s»))) - ((Numerics.«hD» «p» «s») * (Numerics.«hD» «q» «r»))) - ((Numerics.«hD» «p» «s») * (Numerics.«hD» «q» «r»))) * (Numerics.«hG» «p» «q» «r» «s»)))))) / (2 : ℝ))) ≤ (Numerics.«hUp»)) ∧
  True
section
noncomputable section
namespace EA
open QM Finset Numerics
lemma hf_up (F : HF.Facts) : (molecule 14 7 nuclei).groundEnergy - nuclearRepulsion nuclei ≤ hUp := by
  obtain ⟨h1, h2, h3, -⟩ := F
  --> h1 : ∀ p < hM, 0 < hE p;  h2 : ∀ i < 7, 0 < hW i i
  --> h3 : ∑ p ∈ range hM, ∑ q ∈ range hM, (hD p q + hD p q) * (hT p q - ∑ a ∈ range 5, nZ a * hV p q a) + (∑ p ∈ range hM, ∑ q ∈ range hM, ∑ r ∈ range hM, ∑ s ∈ range hM, ((hD p q + hD p q) * (hD r s + hD r s) - hD p s * hD q r - hD p s * hD q r) * hG p q r s) / 2 ≤ hUp
  let b (p) := gto (hE p) (.toLp 2 fun k => hX p k) (fun _ => 0)
  have t (p) (h : p < hM) : Trial (b p) := by have := h1 p h; simp only [b]; /-> this : 0 < hE p  ⊢ Trial (gto (hE p) (WithLp.toLp 2 fun k => hX p ↑k) fun x => 0) -/ fun_prop (disch := assumption)
  have ps {p q} (a : p < hM) (b : q < hM) := add_pos (h1 p a) (h1 q b)
  --> ps : ∀ {p q : ℕ}, p < hM → q < hM → 0 < hE p + hE q
  have o := orbitals_of_gramSchmidt (n := 7) (U := hU) t hS hCo hW
    (fun p a q c => by rw [gto_overlap (ps a c), hS, prod_range]; rfl) (fun _ _ _ _ => by rw [hW]) (fun _ _ => by rw [hU]) h2
  --> o : Orbitals 7 (combine hM b hU)
  obtain ⟨a, c, d⟩ := occupy_spec (N := 14) o o rfl
  --> a : Trial (occupy 14 7 (combine hM b hU) (combine hM b hU))
  --> c : Pauli 7 (occupy 14 7 (combine hM b hU) (combine hM b hU))
  --> d : ∫ (x : Config 14), occupy 14 7 (combine hM b hU) (combine hM b hU) x ^ 2 = 1
  rw [sub_le_iff_le_add']
  --> ⊢ (molecule 14 7 nuclei).groundEnergy ≤ nuclearRepulsion nuclei + hUp
  refine (regular_molecule _ _ _).groundEnergy_le ((smoothable_pauli 7).admits a c) (by simp [d]) ?_
  --> ⊢ (molecule 14 7 nuclei).energy (occupy 14 7 (combine hM b hU) (combine hM b hU)) ≤ (nuclearRepulsion nuclei + hUp) * ∫ (x : Config 14), occupy 14 7 (combine hM b hU) (combine hM b hU) x ^ 2
  rw [d, mul_one, ← form_self, (elements_molecule 14 7 nuclei).density (P := hD) (Q := hD) t o o rfl (fun _ _ => rfl) (fun _ _ => rfl), add_assoc]
  --> ⊢ nuclearRepulsion nuclei + (∑ p ∈ range hM, ∑ q ∈ range hM, (hD p q + hD p q) * form₁ (fun y => -(List.map (fun n => n.1 / ‖y - n.2‖) nuclei).sum) (b p) (b q) + (∑ p ∈ range hM, ∑ q ∈ range hM, ∑ r ∈ range hM, ∑ s ∈ range hM, ((hD p q + hD p q) * (hD r s + hD r s) - hD p s * hD q r - hD p s * hD q r) * ∫ (y : Space) (z : Space), (b p * b q) y * (b r * b s) z / ‖y - z‖) / 2) ≤ nuclearRepulsion nuclei + hUp
  refine add_le_add le_rfl (le_trans (le_of_eq ?_) h3)
  --> ⊢ … + … = ∑ p ∈ range hM, ∑ q ∈ range hM, (hD p q + hD p q) * (hT p q - ∑ a ∈ range 5, nZ a * hV p q a) + (∑ p ∈ range hM, ∑ q ∈ range hM, ∑ r ∈ range hM, ∑ s ∈ range hM, ((hD p q + hD p q) * (hD r s + hD r s) - hD p s * hD q r - hD p s * hD q r) * hG p q r s) / 2
  congr 1
  --> ⊢ ∑ p ∈ range hM, ∑ q ∈ range hM, (hD p q + hD p q) * form₁ (fun y => -(List.map (fun n => n.1 / ‖y - n.2‖) nuclei).sum) (b p) (b q) = ∑ p ∈ range hM, ∑ q ∈ range hM, (hD p q + hD p q) * (hT p q - ∑ a ∈ range 5, nZ a * hV p q a)
  · refine sum_congr rfl fun p hp => sum_congr rfl fun q hq => congrArg _ ?_
    --> p : ℕ;  hp : p ∈ range hM;  q : ℕ;  hq : q ∈ range hM  ⊢ … = hT p q - ∑ a ∈ range 5, nZ a * hV p q a
    rw [mem_range] at hp hq
    --> hp : p < hM;  hq : q < hM
    have tp := t p hp
    --> tp : Trial (b p)
    have tq := t q hq
    --> tq : Trial (b q)
    rw [form₁_eq (by fun_prop) tp tq, sub_eq_add_neg]
    --> ⊢ ∑ k, (∫ (x : Space), pd (unit k) (b p) x * pd (unit k) (b q) x) / 2 + ∫ (x : Space), -(List.map (fun n => n.1 / ‖x - n.2‖) nuclei).sum * (b p x * b q x) = hT p q + -∑ a ∈ range 5, nZ a * hV p q a
    congr 1
    --> ⊢ ∑ k, (∫ (x : Space), pd (unit k) (b p) x * pd (unit k) (b q) x) / 2 = hT p q
    · simp only [b, gto_slopes (ps hp hq), hT, sum_range, prod_range, ov, Fin.ext_iff]
    --> ⊢ … = -∑ a ∈ range 5, nZ a * hV p q a
    · simp only [nuc_eq, sum_nucleiOf, neg_mul, integral_neg, sum_mul]
      --> ⊢ -∫ (a : Space), ∑ i ∈ range 5, nZ i / ‖a - !₂[nX i 0, nX i 1, nX i 2]‖ * (b p a * b q a) = -∑ a ∈ range 5, nZ a * hV p q a
      rw [integral_finsetSum _ (fun _ _ => by generalize b p = u at *; generalize b q = v at *; /-> x✝ : x✝¹ ∈ range 5;  u : Space → ℝ;  tp : Trial u;  v : Space → ℝ;  tq : Trial v  ⊢ Integrable (fun a => nZ x✝¹ / ‖a - !₂[nX x✝¹ 0, nX x✝¹ 1, nX x✝¹ 2]‖ * (u a * v a)) volume -/ fun_prop)]
      --> ⊢ -∑ i ∈ range 5, ∫ (a : Space), … = -∑ a ∈ range 5, nZ a * hV p q a
      refine congrArg _ (sum_congr rfl fun a _ => ?_)
      --> a : ℕ;  x✝ : a ∈ range 5
      --> ⊢ ∫ (a_1 : Space), nZ a / ‖a_1 - !₂[nX a 0, nX a 1, nX a 2]‖ * (b p a_1 * b q a_1) = nZ a * hV p q a
      simp only [div_eq_mul_one_div (nZ a), mul_assoc, integral_const_mul, b, gto_coulomb (ps hp hq)]
      --> ⊢ nZ a * (2 * Real.pi / (hE p + hE q) * hermiteSum (hE p) (WithLp.toLp 2 fun k => hX p ↑k) (fun x => 0) (hE q) (WithLp.toLp 2 fun k => hX q ↑k) (fun x => 0) fun t => hermiteCoulomb 0 (hE p + hE q) t (productCentre (hE p) (WithLp.toLp 2 fun k => hX p ↑k) (hE q) (WithLp.toLp 2 fun k => hX q ↑k) - !₂[nX a 0, nX a 1, nX a 2])) = nZ a * hV p q a
      simp [hermiteSum, hermiteCoulomb_zero, hV, hK, hP, productCentre, sum_range_succ, prod_range_succ, mul_assoc]
  --> ⊢ (∑ p ∈ range hM, ∑ q ∈ range hM, ∑ r ∈ range hM, ∑ s ∈ range hM, ((hD p q + hD p q) * (hD r s + hD r s) - hD p s * hD q r - hD p s * hD q r) * ∫ (y : Space) (z : Space), (b p * b q) y * (b r * b s) z / ‖y - z‖) / 2 = (∑ p ∈ range hM, ∑ q ∈ range hM, ∑ r ∈ range hM, ∑ s ∈ range hM, ((hD p q + hD p q) * (hD r s + hD r s) - hD p s * hD q r - hD p s * hD q r) * hG p q r s) / 2
  · congr 1
    --> ⊢ ∑ p ∈ range hM, … = ∑ p ∈ range hM, …
    refine sum_congr rfl fun p hp => sum_congr rfl fun q hq => sum_congr rfl fun r hr => sum_congr rfl fun s hs => congrArg _ ?_
    --> p : ℕ;  hp : p ∈ range hM;  q : ℕ;  hq : q ∈ range hM;  r : ℕ;  hr : r ∈ range hM;  s : ℕ
    --> hs : s ∈ range hM  ⊢ ∫ (y : Space) (z : Space), (b p * b q) y * (b r * b s) z / ‖y - z‖ = hG p q r s
    rw [mem_range] at hp hq hr hs
    --> hp : p < hM;  hq : q < hM;  hr : r < hM;  hs : s < hM
    simp only [Pi.mul_apply, b, gto_repulsion (ps hp hq) (ps hr hs)]
    simp [hermiteSum, hermiteCoulomb_zero, hG, hK, hP, productCentre, sum_range_succ, prod_range_succ, mul_assoc]
end EA
end
end

-- Module One
def One.Facts : Prop :=
  (((((2 : ℝ) * (∑ «p» ∈ Finset.range (2 : ℕ), (∑ «r» ∈ Finset.range (Numerics.«KN» «p»), (∑ «c» ∈ Finset.range (172032 : ℕ), ((((Numerics.«PH» «p» «r» «c») / (Numerics.«cvol» «c»)) ^ (2 : ℕ)) * ((Numerics.«cvol» «c») * (Numerics.«aM» «c»))))))) + (Numerics.«lam» * (Numerics.«hUp»)))) < (((14 : ℝ) * (Numerics.«MU»)))) ∧
  True
section
noncomputable section
namespace EA
open QM Finset Numerics
set_option maxHeartbeats 200000
variable (G : Grid.Facts) (F : Cell.Facts) (D : Disc.Facts) {v : Space → ℝ} {c : ℕ}
lemma ff_nb (k : Fin 3) (h : cc c k+1 < NK k) : ff v (c+st k) k 0 = ff v c k 1 := by
  have e (l : Fin 3) : cc (c+st k) l = cc c l+if l = k then 1 else 0 := by
    fin_cases k <;> fin_cases l <;> simp [cc, NK, st] at * <;> omega
  unfold ff fc; congr 1; funext t; congr 1; ext l
  --> t : V3;  l : Fin 3
  --> ⊢ (Pt (cL (c + st ↑k)) (cH (c + st ↑k)) (Function.update t k 0)).ofLp l = (Pt (cL c) (cH c) (Function.update t k 1)).ofLp l
  by_cases n : l = k <;> simp [cL, cH, ch, clo, e, n]
include G F in
lemma half (T : Test v) : QQ 0 (mm v) (mm v)+∑ c ∈ range 172032, g0 c*(ff v c 2 0-mm v c)^2 ≤ ∑ c ∈ range 172032, ∫ x in cell c, EE v x := by
  have K (k : Fin 3) : ∑ c ∈ range 172032, (gC c k*(mm v c-mm v (c+st k))^2+(if cc c k = 0 then cC c k else 0)*(ff v c k 0-mm v c)^2) ≤
      ∑ c ∈ range 172032, cC c k*((ff v c k 0-mm v c)^2+(ff v c k 1-mm v c)^2) := by
    have s := shift (N := 172032) (s := st k) (f := fun c => if cc c k+1 < NK k then cC (c+st k) k*(ff v (c+st k) k 0-mm v (c+st k))^2 else 0) fun c a n => if_neg (mt (nb_ok a k.2) n)
    --> s : (∑ c ∈ range 172032, if st ↑k ≤ c then if cc (c - st ↑k) ↑k + 1 < NK ↑k then cC (c - st ↑k + st ↑k) ↑k * (ff v (c - st ↑k + st ↑k) k 0 - mm v (c - st ↑k + st ↑k)) ^ 2 else 0 else 0) = ∑ c ∈ range 172032, if cc c ↑k + 1 < NK ↑k then cC (c + st ↑k) ↑k * (ff v (c + st ↑k) k 0 - mm v (c + st ↑k)) ^ 2 else 0
    refine le_of_add_le_add_right (le_trans ?_ (add_le_add le_rfl s.ge))
    --> ⊢ (… + ∑ c ∈ range 172032, if st ↑k ≤ c then if cc (c - st ↑k) ↑k + 1 < NK ↑k then cC (c - st ↑k + st ↑k) ↑k * (ff v (c - st ↑k + st ↑k) k 0 - mm v (c - st ↑k + st ↑k)) ^ 2 else 0 else 0) ≤ … + ∑ c ∈ range 172032, if cc c ↑k + 1 < NK ↑k then cC (c + st ↑k) ↑k * (ff v (c + st ↑k) k 0 - mm v (c + st ↑k)) ^ 2 else 0
    rw [← sum_add_distrib, ← sum_add_distrib]; refine sum_le_sum fun c a => ?_
    --> c : ℕ;  a : c ∈ range 172032  ⊢ (long)
    clear s; rw [mem_range] at a
    --> a : c < 172032  ⊢ (long)
    have p := cC_pos G F a k
    --> p : 0 < cC c ↑k  ⊢ (long)
    have e : (st k ≤ c ∧ cc (c-st k) k+1 < NK k) ↔ ¬cc c k = 0 := by fin_cases k <;> simp [cc, NK, st] <;> omega
    have x : (if st k ≤ c then if cc (c-st k) k+1 < NK k then cC (c-st k+st k) k*(ff v (c-st k+st k) k 0-mm v (c-st k+st k))^2 else 0 else 0)
        + (if cc c k = 0 then cC c k else 0)*(ff v c k 0-mm v c)^2 = cC c k*(ff v c k 0-mm v c)^2 := by
      rw [← ite_and]; by_cases n : cc c k = 0
      --> n : cc c ↑k = 0
      --> ⊢ (if st ↑k ≤ c ∧ cc (c - st ↑k) ↑k + 1 < NK ↑k then … else 0) + … = cC c ↑k * (ff v c k 0 - mm v c) ^ 2
      · rw [if_neg fun h => e.1 h n]; /-> ⊢ 0 + (if cc c ↑k = 0 then cC c ↑k else 0) * (ff v c k 0 - mm v c) ^ 2 = cC c ↑k * (ff v c k 0 - mm v c) ^ 2 -/ simp [n]
      --> n : ¬cc c ↑k = 0
      --> ⊢ (if st ↑k ≤ c ∧ cc (c - st ↑k) ↑k + 1 < NK ↑k then … else 0) + … = cC c ↑k * (ff v c k 0 - mm v c) ^ 2
      · rw [if_pos (e.2 n), Nat.sub_add_cancel (e.2 n).1]; /-> ⊢ cC c ↑k * (ff v c k 0 - mm v c) ^ 2 + … = cC c ↑k * (ff v c k 0 - mm v c) ^ 2 -/ simp [n]
    have y : gC c k*(mm v c-mm v (c+st k))^2 ≤ cC c k*(ff v c k 1-mm v c)^2+if cc c k+1 < NK k then cC (c+st k) k*(ff v (c+st k) k 0-mm v (c+st k))^2 else 0 := by
      unfold gC; split_ifs with n
      --> n : cc c ↑k + 1 < NK ↑k
      --> ⊢ cC c ↑k * cC (c + st ↑k) ↑k / (cC c ↑k + cC (c + st ↑k) ↑k) * (mm v c - mm v (c + st ↑k)) ^ 2 ≤ cC c ↑k * (ff v c k 1 - mm v c) ^ 2 + …
      · rw [ff_nb k n, div_mul_eq_mul_div, div_le_iff₀ (add_pos p (cC_pos G F (nb_ok a k.2 n) k))]
        --> ⊢ cC c ↑k * cC (c + st ↑k) ↑k * (mm v c - mm v (c + st ↑k)) ^ 2 ≤ (cC c ↑k * (ff v c k 1 - mm v c) ^ 2 + cC (c + st ↑k) ↑k * (ff v c k 1 - mm v (c + st ↑k)) ^ 2) * (cC c ↑k + cC (c + st ↑k) ↑k)
        linarith [sq_nonneg (cC c k*(ff v c k 1-mm v c)+cC (c+st k) k*(ff v c k 1-mm v (c+st k)))]
      --> n : ¬cc c ↑k + 1 < NK ↑k
      --> ⊢ 0 * (mm v c - mm v (c + st ↑k)) ^ 2 ≤ cC c ↑k * (ff v c k 1 - mm v c) ^ 2 + 0
      · rw [zero_mul]; /-> ⊢ 0 ≤ cC c ↑k * (ff v c k 1 - mm v c) ^ 2 + 0 -/ positivity
    linarith
  replace K := sum_le_sum (s := univ) fun k _ => K k
  --> K : ∑ i, ∑ c ∈ range 172032, (gC c ↑i * (mm v c - mm v (c + st ↑i)) ^ 2 + (if cc c ↑i = 0 then cC c ↑i else 0) * (ff v c i 0 - mm v c) ^ 2) ≤ ∑ i, ∑ c ∈ range 172032, cC c ↑i * ((ff v c i 0 - mm v c) ^ 2 + (ff v c i 1 - mm v c) ^ 2)
  rw [sum_comm, sum_comm (s := univ)] at K
  --> K : ∑ y ∈ range 172032, ∑ x, (gC y ↑x * (mm v y - mm v (y + st ↑x)) ^ 2 + (if cc y ↑x = 0 then cC y ↑x else 0) * (ff v y x 0 - mm v y) ^ 2) ≤ ∑ y ∈ range 172032, ∑ x, cC y ↑x * ((ff v y x 0 - mm v y) ^ 2 + (ff v y x 1 - mm v y) ^ 2)
  refine le_of_add_le_add_right (le_trans ?_ (add_le_add le_rfl K))
  --> ⊢ … + ∑ y ∈ range 172032, ∑ x, cC y ↑x * ((ff v y x 0 - mm v y) ^ 2 + (ff v y x 1 - mm v y) ^ 2) ≤ (∑ c ∈ range 172032, ∫ (x : Space) in cell c, EE v x) + ∑ y ∈ range 172032, ∑ x, (gC y ↑x * (mm v y - mm v (y + st ↑x)) ^ 2 + (if cc y ↑x = 0 then cC y ↑x else 0) * (ff v y x 0 - mm v y) ^ 2)
  rw [QQ, LB, ← sum_add_distrib, ← sum_add_distrib, ← sum_add_distrib]; refine sum_le_sum fun c a => ?_
  --> c : ℕ;  a : c ∈ range 172032
  --> ⊢ dd 0 c * mm v c * mm v c + ∑ k ∈ range 3, gC c k * (mm v c - mm v (c + st k)) * (mm v c - mm v (c + st k)) + g0 c * (ff v c 2 0 - mm v c) ^ 2 + ∑ x, cC c ↑x * ((ff v c x 0 - mm v c) ^ 2 + (ff v c x 1 - mm v c) ^ 2) ≤ (∫ (x : Space) in cell c, EE v x) + ∑ x, (gC c ↑x * (mm v c - mm v (c + st ↑x)) ^ 2 + (if cc c ↑x = 0 then cC c ↑x else 0) * (ff v c x 0 - mm v c) ^ 2)
  clear K; rw [mem_range] at a
  --> a : c < 172032
  have z (k : Fin 3) : 0 ≤ (if cc c k = 0 then cC c k else 0)*(ff v c k 0-mm v c)^2 := by have := cC_pos G F a k; /-> this : 0 < cC c ↑k -/ positivity
  have x := cell_le G F a T; have z0 := z 0; have z1 := z 1
  --> x : dC c * mm v c ^ 2 + ∑ k, cC c ↑k * ((ff v c k 0 - mm v c) ^ 2 + (ff v c k 1 - mm v c) ^ 2) ≤ ∫ (x : Space) in cell c, EE v x
  --> z0 : 0 ≤ (if cc c ↑0 = 0 then cC c ↑0 else 0) * (ff v c 0 0 - mm v c) ^ 2
  --> z1 : 0 ≤ (if cc c ↑1 = 0 then cC c ↑1 else 0) * (ff v c 1 0 - mm v c) ^ 2
  rw [sum_range]
  --> ⊢ dd 0 c * mm v c * mm v c + ∑ i, gC c ↑i * (mm v c - mm v (c + st ↑i)) * (mm v c - mm v (c + st ↑i)) + g0 c * (ff v c 2 0 - mm v c) ^ 2 + … ≤ …
  simp only [Fin.sum_univ_three, dd, g0, Nat.cast_zero, Fin.val_zero, Fin.val_one, Fin.val_two] at x z0 z1 ⊢
  --> x : dC c * mm v c ^ 2 + (cC c 0 * ((ff v c 0 0 - mm v c) ^ 2 + (ff v c 0 1 - mm v c) ^ 2) + cC c 1 * ((ff v c 1 0 - mm v c) ^ 2 + (ff v c 1 1 - mm v c) ^ 2) + cC c 2 * ((ff v c 2 0 - mm v c) ^ 2 + (ff v c 2 1 - mm v c) ^ 2)) ≤ ∫ (x : Space) in cell c, EE v x
  --> z0 : 0 ≤ (if cc c 0 = 0 then cC c 0 else 0) * (ff v c 0 0 - mm v c) ^ 2
  --> z1 : 0 ≤ (if cc c 1 = 0 then cC c 1 else 0) * (ff v c 1 0 - mm v c) ^ 2  ⊢ (long)
  linarith
def ms (p : ℕ) (v : Space → ℝ) (c : ℕ) := mm v c+(-1)^p*mm (fun x => v (rf x)) c
include G F in
lemma full (T : Test v) : QQ 0 (ms 0 v) (ms 0 v)+QQ 1 (ms 1 v) (ms 1 v) ≤ 2*form₁ (fun x => U0 x-Vn x) v v := by
  have a := (cover G (EE_int G F T) (EE_out G F)).trans (EE_le G F T)
  --> a : (∑ c ∈ range 172032, ∫ (x : Space) in cell c, EE v x) + ∑ c ∈ range 172032, ∫ (x : Space) in cell c, EE v (rf x) ≤ form₁ (fun x => U0 x - Vn x) v v
  simp only [EE_rf F] at a
  --> a : … + ∑ x ∈ range 172032, ∫ (x : Space) in cell x, EE (fun y => v (rf y)) x ≤ form₁ (fun x => U0 x - Vn x) v v
  refine le_trans ?_ (mul_le_mul_of_nonneg_left ((add_le_add (half G F T) (half G F (test_rf T))).trans a) zero_le_two)
  --> ⊢ … ≤ 2 * (QQ 0 (mm v) (mm v) + ∑ c ∈ range 172032, g0 c * (ff v c 2 0 - mm v c) ^ 2 + (QQ 0 (mm fun x => v (rf x)) (mm fun x => v (rf x)) + ∑ c ∈ range 172032, g0 c * (ff (fun x => v (rf x)) c 2 0 - mm (fun x => v (rf x)) c) ^ 2))
  simp only [QQ, LB, ← sum_add_distrib]; rw [mul_sum]; refine sum_le_sum fun c h => ?_
  --> c : ℕ;  h : c ∈ range 172032  ⊢ (long)
  clear a
  simp only [sum_range_succ, sum_range_zero, dd, g0, ms]; push_cast
  split_ifs with z; swap; /-> z : ¬cc c 2 = 0  ⊢ (long) -/ linarith
  --> z : cc c 2 = 0  ⊢ (long)
  have e : ff (fun x => v (rf x)) c 2 0 = ff v c 2 0 := by
    unfold ff fc; congr 1; funext t; refine congrArg v ?_; ext k; /-> t : V3;  k : Fin 3  ⊢ (rf (Pt (cL c) (cH c) (Function.update t 2 0))).ofLp k = (Pt (cL c) (cH c) (Function.update t 2 0)).ofLp k -/ fin_cases k <;> simp [rf_ap, cL, clo, z, T_0 G]
  rw [e]; linarith [mul_nonneg (show 0 < cC c 2 from cC_pos G F (mem_range.1 h) 2).le (sq_nonneg (2*ff v c 2 0-mm v c-mm (fun x => v (rf x)) c))]
def sf (w : ℕ → ℝ) := pw fun c _ => w c
lemma sf_mul (w x) (g : Space → ℝ) : sf w x*g x = pw (fun c x => w c*g x) x := by
  unfold sf pw; rw [sum_mul]; /-> ⊢ ∑ i ∈ range 172032, (cell i).indicator ((fun c x => w c) i) x * g x = ∑ c ∈ range 172032, (cell c).indicator ((fun c x => w c * g x) c) x -/ exact sum_congr rfl fun _ _ => (Set.indicator_mul_left _ _ _).symm
def ph (p r : ℕ) (x : Space) := (sf (fun c => PH p r c/cvol c) x+(-1)^p*sf (fun c => PH p r c/cvol c) (rf x))/√2
include G
lemma sf_r (w) : Rapid (sf w) := by
  unfold sf pw
  --> ⊢ Rapid fun x => ∑ c ∈ range 172032, (cell c).indicator ((fun c x => w c) c) x
  refine Rapid.sum _ fun c h => ⟨measurable_const.indicator (bx_m _ _), fun n => ?_⟩
  --> c : ℕ;  h : c ∈ range 172032;  n : ℕ
  --> ⊢ ∃ C, ∀ (x : Space), (1 + ‖x‖) ^ n * |(cell c).indicator ((fun c x => w c) c) x| ≤ C
  obtain ⟨C, b⟩ := (isCompact_Icc (a := (0:V3)) (b := 1)).exists_bound_of_continuousOn (f := fun t => (1+‖Pt (cL c) (cH c) t‖)^n*|w c|) (Continuous.continuousOn (by fun_prop))
  --> C : ℝ;  b : ∀ x ∈ Set.Icc 0 1, ‖(1 + ‖Pt (cL c) (cH c) x‖) ^ n * |w c|‖ ≤ C
  refine ⟨max C 0, fun x => ?_⟩
  --> x : Space  ⊢ (1 + ‖x‖) ^ n * |(cell c).indicator ((fun c x => w c) c) x| ≤ max C 0
  by_cases m : x ∈ cell c; swap; /-> m : x ∉ cell c -/ simp [m]
  --> m : x ∈ cell c
  rw [Set.indicator_of_mem m]
  --> ⊢ (1 + ‖x‖) ^ n * |(fun c x => w c) c x| ≤ max C 0
  obtain ⟨t, u, rfl⟩ := bx_ex (H_pos G (mem_range.1 h)) m
  --> t : V3;  u : Un t;  m : Pt (cL c) (cH c) t ∈ cell c
  --> ⊢ (1 + ‖Pt (cL c) (cH c) t‖) ^ n * |(fun c x => w c) c (Pt (cL c) (cH c) t)| ≤ max C 0
  exact le_max_of_le_left ((le_abs_self _).trans (b t ⟨fun k => (u k).1, fun k => (u k).2⟩))
lemma ph_r (p r) : Rapid (ph p r) := ((sf_r G _).add (((sf_r G _).comp (A := rf) (by fun_prop)).const_mul _)).div_const _
lemma sf_int (w) {g : Space → ℝ} (cg : Continuous g) : Integrable (fun x => sf w x*g x) ∧ ∫ x, sf w x*g x = ∑ c ∈ range 172032, w c*(cvol c*mm g c) := by
  simp only [sf_mul]
  --> ⊢ Integrable (fun x => pw (fun c x => w c * g x) x) volume ∧ ∫ (x : Space), pw (fun c x => w c * g x) x = …
  have k := pw_int (f := fun c x => w c*g x) fun c h => bx_int (H_pos G h) (by fun_prop)
  --> k : Integrable (pw fun c x => w c * g x) volume ∧ ∫ (x : Space), pw (fun c x => w c * g x) x = ∑ c ∈ range 172032, ∫ (x : Space) in cell c, w c * g x
  exact ⟨k.1, k.2.trans (sum_congr rfl fun c h => by rw [integral_const_mul, cell_cov G (mem_range.1 h)]; /-> c : ℕ;  h : c ∈ range 172032  ⊢ w c * (cvol c * ∫ (t : V3), g (cP c t) ∂mu) = w c * (cvol c * mm g c) -/ rfl)⟩
lemma ph_int (p r) (T : Test v) : ∫ x, ph p r x*v x = (∑ c ∈ range 172032, PH p r c*ms p v c)/√2 := by
  have a := sf_int G (fun c => PH p r c/cvol c) T.continuous
  --> a : Integrable (fun x => sf (fun c => PH p r c / cvol c) x * v x) volume ∧ ∫ (x : Space), sf (fun c => PH p r c / cvol c) x * v x = ∑ c ∈ range 172032, PH p r c / cvol c * (cvol c * mm v c)
  have b := sf_int G (fun c => PH p r c/cvol c) (test_rf T).continuous
  --> b : Integrable (fun x => sf (fun c => PH p r c / cvol c) x * v (rf x)) volume ∧ ∫ (x : Space), sf (fun c => PH p r c / cvol c) x * v (rf x) = ∑ c ∈ range 172032, PH p r c / cvol c * (cvol c * mm (fun x => v (rf x)) c)
  have i := Int_rf b.1; have j := (int_rf _).trans b.2
  --> i : Integrable (fun x => sf (fun c => PH p r c / cvol c) (rf x) * v (rf (rf x))) volume
  --> j : ∫ (x : Space), sf (fun c => PH p r c / cvol c) (rf x) * v (rf (rf x)) = ∑ c ∈ range 172032, PH p r c / cvol c * (cvol c * mm (fun x => v (rf x)) c)
  simp only [rf_rf] at i j
  --> i : Integrable (fun x => sf (fun c => PH p r c / cvol c) (rf x) * v x) volume
  --> j : ∫ (x : Space), … * v x = …
  simp only [ph, div_mul_eq_mul_div, add_mul, mul_assoc]
  --> ⊢ ∫ (x : Space), (sf (fun c => PH p r c / cvol c) x * v x + (-1) ^ p * (sf (fun c => PH p r c / cvol c) (rf x) * v x)) / √2 = …
  rw [integral_div, integral_add a.1 (i.const_mul _), integral_const_mul, a.2, j, mul_sum, ← sum_add_distrib]
  --> ⊢ (∑ x ∈ range 172032, (PH p r x / cvol x * (cvol x * mm v x) + (-1) ^ p * (PH p r x / cvol x * (cvol x * mm (fun x => v (rf x)) x)))) / √2 = …
  refine congrArg (·/√2) (sum_congr rfl fun c h => ?_)
  --> c : ℕ;  h : c ∈ range 172032
  --> ⊢ PH p r c / cvol c * (cvol c * mm v c) + (-1) ^ p * (PH p r c / cvol c * (cvol c * mm (fun x => v (rf x)) c)) = PH p r c * ms p v c
  have := vol_pos G (mem_range.1 h); unfold ms; /-> this : 0 < cvol c  ⊢ … = PH p r c * (mm v c + (-1) ^ p * mm (fun x => v (rf x)) c) -/ field_simp
lemma aa_pos (x) : 0 < aa x := inv_pos.2 (S_pos G x)
lemma ph_norm (p r) : ∫ x, (√(aa x)*ph p r x)^2 ≤ ∑ c ∈ range 172032, (PH p r c/cvol c)^2*(cvol c*aM c) := by
  have ca : Continuous aa := (aa_t G).continuous
  have a := sf_int G (fun c => (PH p r c/cvol c)^2) ca
  --> a : Integrable (fun x => sf (fun c => (PH p r c / cvol c) ^ 2) x * aa x) volume ∧ ∫ (x : Space), sf (fun c => (PH p r c / cvol c) ^ 2) x * aa x = ∑ c ∈ range 172032, (PH p r c / cvol c) ^ 2 * (cvol c * mm aa c)
  have s (w x) : sf (fun c => w c^2) x = sf w x^2 := by
    by_cases e : ∃ c < 172032, x ∈ cell c
    --> e : ∃ c < 172032, x ∈ cell c
    · obtain ⟨c, h, m⟩ := e; /-> c : ℕ;  h : c < 172032;  m : x ∈ cell c -/ simp only [sf, pw_in G h m]
    --> e : ¬∃ c < 172032, x ∈ cell c
    · simp [sf, pw_out e]
  refine le_trans (le_of_eq ?_) (a.2.trans_le (sum_le_sum fun c h => ?_))
  --> ⊢ ∫ (x : Space), (√(aa x) * ph p r x) ^ 2 = ∫ (x : Space), sf (fun c => (PH p r c / cvol c) ^ 2) x * aa x
  · have k := integral_add a.1 (Int_rf a.1)
    --> k : ∫ (a : Space), sf (fun c => (PH p r c / cvol c) ^ 2) a * aa a + sf (fun c => (PH p r c / cvol c) ^ 2) (rf a) * aa (rf a) = (∫ (a : Space), sf (fun c => (PH p r c / cvol c) ^ 2) a * aa a) + ∫ (a : Space), sf (fun c => (PH p r c / cvol c) ^ 2) (rf a) * aa (rf a)
    rw [int_rf (fun x => sf _ x*aa x)] at k
    --> k : … = … + ∫ (x : Space), sf (fun c => (PH p r c / cvol c) ^ 2) x * aa x
    rw [← add_self_div_two (∫ x, sf _ x*aa x), ← k, ← integral_div]
    --> ⊢ … = ∫ (a : Space), (sf (fun c => (PH p r c / cvol c) ^ 2) a * aa a + sf (fun c => (PH p r c / cvol c) ^ 2) (rf a) * aa (rf a)) / 2
    refine integral_congr_ae ((ae_co 2 0).mono fun x z => ?_)
    --> x : Space;  z : x.ofLp 2 ≠ 0  ⊢ (fun x => (√(aa x) * ph p r x) ^ 2) x = (fun a => …) x
    simp only [s, mul_pow, Real.sq_sqrt (aa_pos G x).le]
    --> ⊢ aa x * ph p r x ^ 2 = (sf (fun c => PH p r c / cvol c) x ^ 2 * aa x + sf (fun c => PH p r c / cvol c) (rf x) ^ 2 * aa (rf x)) / 2
    simp only [ph, div_pow, Real.sq_sqrt zero_le_two, aa, Ip_rf, sf]
    --> ⊢ (Ip sN x)⁻¹ * ((pw (fun c x => PH p r c / cvol c) x + (-1) ^ p * pw (fun c x => PH p r c / cvol c) (rf x)) ^ 2 / 2) = (pw (fun c x => PH p r c / cvol c) x ^ 2 * (Ip sN x)⁻¹ + pw (fun c x => PH p r c / cvol c) (rf x) ^ 2 * (Ip sN x)⁻¹) / 2
    rcases z.lt_or_gt with z|z
    --> z : x.ofLp 2 < 0
    · rw [pw_neg G z]; /-> ⊢ (Ip sN x)⁻¹ * ((0 + …) ^ 2 / 2) = (0 ^ 2 * (Ip sN x)⁻¹ + …) / 2 -/ rcases neg_one_pow_eq_or ℝ p with e|e <;> rw [e] <;> ring
    --> z : 0 < x.ofLp 2
    · rw [pw_neg G (x := rf x) (by simpa [rf_ap] using z)]; /-> ⊢ (Ip sN x)⁻¹ * ((pw (fun c x => PH p r c / cvol c) x + (-1) ^ p * 0) ^ 2 / 2) = (… + 0 ^ 2 * (Ip sN x)⁻¹) / 2 -/ ring
  --> c : ℕ;  h : c ∈ range 172032
  --> ⊢ (PH p r c / cvol c) ^ 2 * (cvol c * mm aa c) ≤ (PH p r c / cvol c) ^ 2 * (cvol c * aM c)
  rw [mem_range] at h
  --> h : c < 172032
  refine mul_le_mul_of_nonneg_left (mul_le_mul_of_nonneg_left ?_ (vol_pos G h).le) (sq_nonneg _)
  --> ⊢ mm aa c ≤ aM c
  refine (mu_mono (by fun_prop) (tri_cont _) fun t u => le_trans ?_ (tri_inv u (sc_pos G h))).trans_eq (mu_tri _)
  --> t : V3;  u : Un t  ⊢ aa (Pt (cL c) (cH c) t) ≤ 1 / tri t fun i j k => sN (cn c i j k)
  rw [aa, ← cP, Ip_cell G h u, one_div]; /-> ⊢ (cT c t sN)⁻¹ ≤ (tri t fun i j k => sN (cn c i j k))⁻¹ -/ rfl
def JJ := (range 2).sigma fun p => range (KN p)
lemma aa_lo (x) : lam ≤ aa x := (le_inv_comm₀ G.2.2.2.1.1 (S_pos G x)).2 (by simpa using S_hi G x)
lemma sa_t : Tempered fun x => √(aa x) := (aa_t G).sqrt G.2.2.2.1.1 (aa_lo G)
include F D
lemma oneb {u} (T : Test u) : 0 ≤ (∫ y, ob aa (fun y => II*(aa y-lam)-aa y*Vn y+qq y-MU) u y)+∑ j ∈ JJ, (∫ y, √(aa y)*ph j.1 j.2 y*u y)^2 := by
  have K := (T.trial.tempered_mul (sa_t G)).le_form₁ (e := 0) (s := JJ) (c := fun _ => 1) (u := fun j => ph j.1 j.2) ((U0_slow G).weight.sub Vn_w)
    (fun j _ => (ph_r G _ _).weight) fun g t => by
      --> g : Space → ℝ;  t : Test g
      --> ⊢ (0 * ∫ (x : Space), g x ^ 2) - ∑ a ∈ JJ, 1 * (∫ (x : Space), ph a.fst a.snd x * g x) ^ 2 ≤ form₁ (fun x => U0 x - Vn x) g g
      simp only [JJ, sum_sigma, ph_int G _ _ t, one_mul, div_pow, Real.sq_sqrt zero_le_two, ← sum_div, sum_range_succ _ 1, sum_range_one]
      --> ⊢ (0 * ∫ (x : Space), g x ^ 2) - (∑ x ∈ range (KN 0), (∑ x_1 ∈ range 172032, PH 0 x x_1 * ms 0 g x_1) ^ 2 + ∑ x ∈ range (KN 1), (∑ x_1 ∈ range 172032, PH 1 x x_1 * ms 1 g x_1) ^ 2) / 2 ≤ form₁ (fun x => U0 x - Vn x) g g
      have a := disc D (p := 0) (by omega) (ms 0 g); have b := disc D (p := 1) (by omega) (ms 1 g)
      --> a : 0 ≤ QQ 0 (ms 0 g) (ms 0 g) + ∑ r ∈ range (KN 0), (∑ c ∈ range 172032, PH 0 r c * ms 0 g c) ^ 2
      --> b : 0 ≤ QQ 1 (ms 1 g) (ms 1 g) + ∑ r ∈ range (KN 1), (∑ c ∈ range 172032, PH 1 r c * ms 1 g c) ^ 2
      linarith [full G F t]
  --> K : (0 * ∫ (x : Space), (√(aa x) * u x) ^ 2) - ∑ a ∈ JJ, 1 * (∫ (x : Space), ph a.fst a.snd x * (√(aa x) * u x)) ^ 2 ≤ form₁ (fun x => U0 x - Vn x) (fun x => √(aa x) * u x) fun x => √(aa x) * u x
  simp only [zero_mul, one_mul, sub_le_iff_le_add, mul_left_comm (ph _ _ _)] at K
  --> K : 0 ≤ (form₁ (fun x => U0 x - Vn x) (fun x => √(aa x) * u x) fun x => √(aa x) * u x) + ∑ x ∈ JJ, (∫ (x_1 : Space), √(aa x_1) * (ph x.fst x.snd x_1 * u x_1)) ^ 2
  simp only [mul_assoc]
  --> ⊢ 0 ≤ … + ∑ x ∈ JJ, (∫ (y : Space), √(aa y) * (ph x.fst x.snd y * u y)) ^ 2
  refine K.trans (add_le_add (integral_congr_ae ((Ip_t sN).ae_differentiableAt.mono fun x d => ?_)).le le_rfl)
  --> x : Space;  d : DifferentiableAt ℝ (Ip sN) x
  --> ⊢ ∑ k, pd (unit k) (fun x => √(aa x) * u x) x * pd (unit k) (fun x => √(aa x) * u x) x / 2 + (fun x => U0 x - Vn x) x * ((fun x => √(aa x) * u x) x * (fun x => √(aa x) * u x) x) = ob aa … u x
  have s := S_pos G x
  --> s : 0 < Ip sN x
  have da : DifferentiableAt ℝ aa x := d.inv s.ne'
  have e (w) : pd w aa x = _ := pd_comp (hasDerivAt_inv s.ne') d
  --> e : ∀ (w : Space), pd w aa x = -(Ip sN x ^ 2)⁻¹ * pd w (Ip sN) x
  have f : Ip uN x = Ip qN x+II-(II*lam+MU)*Ip sN x := by
    obtain ⟨c, _, t, _, p⟩ := Ip_ex G x
    --> c : ℕ;  left✝¹ : c < 172032;  t : V3;  left✝ : Un t;  p : ∀ (f : ℕ → ℝ), Ip f x = cT c t f
    simp only [p, cT, uN, tri_sub, tri_add, tri_mul, tri_c]
  simp only [← sq, pd_sqrt_mul da (T.differentiable x) (aa_pos G x), mul_pow, Real.sq_sqrt (aa_pos G x).le, ob, e, U0, f, gradSq, Fin.sum_univ_three, qq]
  unfold aa; field_simp; ring
lemma final (P : Pair.Facts) (H : HF.Facts) (O : One.Facts) : En 13-En 14 < II := by
  have t : Tempered aa := aa_t G
  obtain ⟨C, n, d⟩ := (by unfold Tempered at t; exact t : ∃ (C : ℝ) (n : ℕ), Dominated (fun x => C*(1+‖x‖)^n) aa)
  --> C : ℝ;  n : ℕ;  d : Dominated (fun x => C * (1 + ‖x‖) ^ n) aa
  refine upper (A := 100) (B := (|C| *(1+130)^n)^2) (f := fun j y => √(aa y)*ph j.1 j.2 y) t ((Ip_t qN).mul t).slow G.2.2.2.1.1.le G.2.2.2.1.2 (aa_lo G)
    (fun y => (inv_le_comm₀ (S_pos G y) (by norm_num)).2 (by simpa using S_lo G y)) (fun y k => ?_) (hf_up H) (pair G P) JJ
    (fun j _ => Rapid.slow_mul (hf := by first | exact ph_r G _ _ | exact (sa_t G).slow) (hg := by first | exact ph_r G _ _ | exact (sa_t G).slow)) (fun u T => oneb G F D T) (lt_of_le_of_lt ?_ O.1)
  --> y : Space;  k : Fin 3  ⊢ pd (unit k) aa y ^ 2 ≤ (|C| * (1 + 130) ^ n) ^ 2
  · by_cases o : ∃ k, 70 < |y k|
    --> o : ∃ k, 70 < |y.ofLp k|
    · rw [show pd (unit k) aa y = 0 from S_out G o _ (·⁻¹), zero_pow two_ne_zero]; /-> ⊢ 0 ≤ (|C| * (1 + 130) ^ n) ^ 2 -/ positivity
    --> o : ¬∃ k, 70 < |y.ofLp k|
    push Not at o
    --> o : ∀ (k : Fin 3), |y.ofLp k| ≤ 70
    have b : ‖y‖ ≤ 130 := le_of_sq_le_sq (by
      --> ⊢ ‖y‖ ^ 2 ≤ 130 ^ 2
      have := fun k => pow_le_pow_left₀ (abs_nonneg _) (o k) 2
      --> this : ∀ (k : Fin 3), |y.ofLp k| ^ 2 ≤ 70 ^ 2
      simp only [EuclideanSpace.norm_sq_eq, Fin.sum_univ_three, Real.norm_eq_abs]; linarith [this 0, this 1, this 2]) (by norm_num)
    rw [← sq_abs]; refine pow_le_pow_left₀ (abs_nonneg _) ((d.abs_pd _ _).trans ?_) 2
    --> ⊢ C * (1 + ‖y‖) ^ n * ‖unit k‖ ≤ |C| * (1 + 130) ^ n
    rw [show ‖unit k‖ = 1 by simp [unit], mul_one]; gcongr; /-> ⊢ C ≤ |C| -/ exact le_abs_self _
  --> ⊢ (2 * ∑ j ∈ JJ, ∫ (y : Space), (√(aa y) * ph j.fst j.snd y) ^ 2) + lam * hUp ≤ 2 * ∑ p ∈ range 2, ∑ r ∈ range (KN p), ∑ c ∈ range 172032, (PH p r c / cvol c) ^ 2 * (cvol c * aM c) + lam * hUp
  rw [JJ, sum_sigma]
  --> ⊢ (2 * ∑ a ∈ range 2, ∑ s ∈ range (KN a), ∫ (y : Space), (√(aa y) * ph ⟨a, s⟩.fst ⟨a, s⟩.snd y) ^ 2) + lam * hUp ≤ …
  exact add_le_add (mul_le_mul_of_nonneg_left (sum_le_sum fun p _ => sum_le_sum fun r _ => ph_norm G p r) zero_le_two) le_rfl
end EA
end
end

-- Module Far
section
noncomputable section
namespace EA
open QM Finset Numerics Topology
attribute [local irreducible] spinPerm antisym En
lemma int_tens (f : Config 13 → ℝ) (g : Space → ℝ) :
    ∫ x : Config 14, g (x (Fin.last 13)) * f (fun a => x a.castSucc) = (∫ y, g y) * ∫ z, f z := by
  rw [← integral_prod_mul]
  --> ⊢ … = ∫ (z : Space × Config 13), g z.1 * f z.2 ∂volume.prod volume
  refine Eq.trans ?_ ((volume_preserving_piFinSuccAbove (fun _ : Fin 14 => Space) (Fin.last 13)).integral_comp' _)
  --> ⊢ … = ∫ (x : Fin (13 + 1) → Space), g ((MeasurableEquiv.piFinSuccAbove (fun x => Space) (Fin.last 13)) x).1 * f ((MeasurableEquiv.piFinSuccAbove (fun x => Space) (Fin.last 13)) x).2 ∂volume
  congr 1
  --> ⊢ (fun x => …) = fun x => …
  simp only [← Fin.succAbove_last]; /-> ⊢ (fun x => g (x (Fin.last 13)) * f fun a => x ((Fin.last 13).succAbove a)) = … -/ rfl
def tens (g : Space → ℝ) (f : Config 13 → ℝ) (x : Config 14) := g (x (Fin.last 13)) * f (fun a => x a.castSucc)
lemma tens_int {f g} (hg : Integrable g) (hf : Integrable f) : Integrable (tens g f) := by
  have := (volume_preserving_piFinSuccAbove (fun _ : Fin 14 => Space) (Fin.last 13)).integrable_comp_of_integrable (hg.mul_prod hf)
  --> this : Integrable ((fun z => g z.1 * f z.2) ∘ ⇑(MeasurableEquiv.piFinSuccAbove (fun x => Space) (Fin.last 13))) volume
  unfold tens; simp only [← Fin.succAbove_last]; /-> ⊢ Integrable (fun x => g (x (Fin.last 13)) * f fun a => x ((Fin.last 13).succAbove a)) volume -/ exact this
lemma supp_bd {E} [NormedAddCommGroup E] [NormedSpace ℝ E] {f : E → ℝ} (h : Test f) : ∃ R > 0, ∀ x, f x ≠ 0 → ‖x‖ < R := by
  obtain ⟨R, a, b⟩ := h.compact.exists_pos_le_norm
  --> R : ℝ;  a : 0 < R;  b : ∀ (x : E), R ≤ ‖x‖ → f x = 0
  exact ⟨R, a, fun x h => not_le.1 (mt (b x) h)⟩
lemma tens_test {f g} (hg : Test g) (hf : Test f) : Test (tens g f) := by
  obtain ⟨R, a, b⟩ := supp_bd hg
  --> R : ℝ;  a : R > 0;  b : ∀ (x : Space), g x ≠ 0 → ‖x‖ < R
  obtain ⟨S, c, d⟩ := supp_bd hf
  --> S : ℝ;  c : S > 0;  d : ∀ (x : Config 13), f x ≠ 0 → ‖x‖ < S
  refine ⟨(hg.smooth.comp (by fun_prop)).mul (hf.smooth.comp (by fun_prop)), .intro (isCompact_closedBall 0 (R+S)) fun x hx => ?_⟩
  --> x : Config 14;  hx : x ∉ Metric.closedBall 0 (R + S)  ⊢ tens g f x = 0
  by_contra h
  --> h : ¬tens g f x = 0  ⊢ False
  refine hx (mem_closedBall_zero_iff.2 ((pi_norm_le_iff_of_nonneg (by positivity)).2 (Fin.lastCases ?_ fun i => ?_)))
  --> ⊢ ‖x (Fin.last 13)‖ ≤ R + S
  · linarith [b _ (left_ne_zero_of_mul h)]
  --> i : Fin 13  ⊢ ‖x i.castSucc‖ ≤ R + S
  · linarith [(norm_le_pi_norm _ i).trans_lt (d _ (right_ne_zero_of_mul h))]
lemma far_fn (R : ℝ) {ε : ℝ} (hε : 0 < ε) : ∃ g : Space → ℝ, Test g ∧ (∀ y, g y ≠ 0 → R < ‖y‖) ∧ 0 < ∫ y, g y^2 ∧ ∫ y, gradSq g y ≤ ε * ∫ y, g y^2 := by
  let b : ContDiffBump (0 : Space) := default
  have tb : Test b := ⟨b.contDiff, b.hasCompactSupport⟩
  have p : 0 < ∫ y, b y^2 := (tb.pow 2).continuous.integral_pos_of_hasCompactSupport_nonneg_nonzero (tb.pow 2).compact (fun _ => sq_nonneg _) (x := 0)
    (by simp [b.one_of_mem_closedBall (Metric.mem_closedBall_self b.rIn_pos.le)])
  obtain ⟨S, _, hS⟩ := supp_bd tb
  --> S : ℝ;  left✝ : S > 0;  hS : ∀ (x : Space), ↑b x ≠ 0 → ‖x‖ < S
  obtain ⟨t, t0, ht⟩ := exists_pos_mul_lt (mul_pos hε p) (∫ y, gradSq b y)
  --> t : ℝ;  t0 : 0 < t;  ht : (∫ (y : Space), gradSq (↑b) y) * t < ε * ∫ (y : Space), ↑b y ^ 2
  have s0 := Real.sqrt_pos.2 t0
  --> s0 : 0 < √t
  obtain ⟨a, ha⟩ := NormedSpace.exists_lt_norm ℝ Space (S+√t*R)
  --> a : Space;  ha : S + √t * R < ‖a‖
  have s := similarity₁ (.refl ℝ Space) a s0
  --> s : ∀ (f : Space → ℝ), ∫ (y : Space), f (√t • (LinearIsometryEquiv.refl ℝ Space) y + a) = (∫ (y : Space), f y) / √t ^ 3 ∧ (Test f → Test fun y => f (√t • (LinearIsometryEquiv.refl ℝ Space) y + a)) ∧ ∀ (y : Space), gradSq (fun y => f (√t • (LinearIsometryEquiv.refl ℝ Space) y + a)) y = √t ^ 2 * gradSq f (√t • (LinearIsometryEquiv.refl ℝ Space) y + a)
  refine ⟨_, (s b).2.1 tb, fun y hy => ?_, ?_, ?_⟩
  --> y : Space;  hy : ↑b (√t • (LinearIsometryEquiv.refl ℝ Space) y + a) ≠ 0  ⊢ R < ‖y‖
  · have := hS _ hy
    --> this : ‖√t • (LinearIsometryEquiv.refl ℝ Space) y + a‖ < S
    have k := norm_sub_le (√t • y+a) (√t • y)
    --> k : ‖√t • y + a - √t • y‖ ≤ ‖√t • y + a‖ + ‖√t • y‖
    simp [norm_smul, abs_of_pos s0] at this k; /-> this : ‖√t • y + a‖ < S;  k : ‖a‖ ≤ ‖√t • y + a‖ + √t * ‖y‖ -/ nlinarith
  --> ⊢ 0 < ∫ (y : Space), ↑b (√t • (LinearIsometryEquiv.refl ℝ Space) y + a) ^ 2
  · rw [(s fun y => b y^2).1]; /-> ⊢ 0 < (∫ (y : Space), ↑b y ^ 2) / √t ^ 3 -/ positivity
  --> ⊢ ∫ (y : Space), gradSq (fun y => ↑b (√t • (LinearIsometryEquiv.refl ℝ Space) y + a)) y ≤ ε * ∫ (y : Space), ↑b (√t • (LinearIsometryEquiv.refl ℝ Space) y + a) ^ 2
  · simp only [(s b).2.2]
    --> ⊢ ∫ (y : Space), √t ^ 2 * gradSq (↑b) … ≤ …
    rw [(s fun y => b y^2).1, integral_const_mul, (s (gradSq b)).1, Real.sq_sqrt t0.le, ← mul_div_assoc, ← mul_div_assoc]
    --> ⊢ (t * ∫ (y : Space), gradSq (↑b) y) / √t ^ 3 ≤ (ε * ∫ (y : Space), ↑b y ^ 2) / √t ^ 3
    gcongr ?_ / _; /-> ⊢ t * ∫ (y : Space), gradSq (↑b) y ≤ ε * ∫ (y : Space), ↑b y ^ 2 -/ linarith
lemma tens_pd {f g} (hg : Test g) (hf : Test f) (v x) : pd v (tens g f) x =
    tens (pd (v (Fin.last 13)) g) f x + tens g (pd (fun a => v a.castSucc) f) x := by
  have a := (hg.differentiable _).hasFDerivAt.comp x (hasFDerivAt_apply (𝕜 := ℝ) (Fin.last 13) x)
  --> a : HasFDerivAt (g ∘ fun f => f (Fin.last 13)) (fderiv ℝ g (x (Fin.last 13)) ∘SL ContinuousLinearMap.proj (Fin.last 13)) x
  have b := (hf.differentiable _).hasFDerivAt.comp x (hasFDerivAt_pi.2 fun i : Fin 13 => hasFDerivAt_apply (𝕜 := ℝ) i.castSucc x)
  --> b : HasFDerivAt (f ∘ fun x i => x i.castSucc) ((fderiv ℝ f fun i => x i.castSucc) ∘SL ContinuousLinearMap.pi fun i => ContinuousLinearMap.proj i.castSucc) x
  refine congr($((a.mul b).fderiv) v).trans ?_
  --> ⊢ (((g ∘ fun f => f (Fin.last 13)) x • (fderiv ℝ f fun i => x i.castSucc) ∘SL ContinuousLinearMap.pi fun i => ContinuousLinearMap.proj i.castSucc) + (f ∘ fun x i => x i.castSucc) x • fderiv ℝ g (x (Fin.last 13)) ∘SL ContinuousLinearMap.proj (Fin.last 13)) v = …
  show g _ * pd (fun a => v a.castSucc) f _ + f _ * pd (v (Fin.last 13)) g _ = _
  --> ⊢ (g ((fun f => f (Fin.last 13)) x) * pd (fun a => v a.castSucc) f fun i => x i.castSucc) + f ((fun x i => x i.castSucc) x) * pd (v (Fin.last 13)) g (x (Fin.last 13)) = …
  simp only [tens]; /-> ⊢ (g (x (Fin.last 13)) * …) + (f fun i => x i.castSucc) * … = (pd (v (Fin.last 13)) g (x (Fin.last 13)) * f fun i => x i.castSucc) + g (x (Fin.last 13)) * pd (fun a => v a.castSucc) f fun i => x i.castSucc -/ ring
set_option maxHeartbeats 200000 in
lemma tens_nn {f g} (hg : Test g) (hf : Test f) (p : Pauli 7 f) {R : ℝ} (h1 : ∀ x, f x ≠ 0 → ‖x‖ < R) (h2 : ∀ y, g y ≠ 0 → R+1 < ‖y‖) :
    0 ≤ ∫ x, ed (En 14) (tens g f) x := by
  have t := (tens_test hg hf).trial
  --> t : Trial (tens g f)
  have k := ed_nn (trial_antisym 7 t) (pauli_antisym 7 _)
  --> k : 0 ≤ ∫ (x : Config 14), ed (En 14) (antisym 7 (tens g f)) x
  rw [ed_int _ (trial_antisym 7 t), ← form_self, form_antisym (by fun_prop) (fun _ _ => rfl) (fun _ _ => molecule_potential_comp _ _ _) t t] at k
  --> k : 0 ≤ (↑(qm_perms 14 7) * ∑ p ∈ range (qm_perms 14 7), qm_perm_sign 14 7 p * form (molecule 14 7 nuclei) (tens g f) fun x => tens g f (x ∘ ⇑(Equiv.symm (spinPerm 14 7 p)))) - En 14 * ∫ (x : Config 14), antisym 7 (tens g f) x ^ 2
  simp only [sq] at k
  --> k : 0 ≤ … - En 14 * ∫ (x : Config 14), antisym 7 (tens g f) x * antisym 7 (tens g f) x
  rw [integral_antisym t.memLp t.memLp, mul_left_comm, ← mul_sub, mul_sum _ _ (En 14), ← sum_sub_distrib] at k
  --> k : 0 ≤ ↑(qm_perms 14 7) * ∑ x ∈ range (qm_perms 14 7), ((qm_perm_sign 14 7 x * form (molecule 14 7 nuclei) (tens g f) fun x_1 => tens g f (x_1 ∘ ⇑(Equiv.symm (spinPerm 14 7 x)))) - En 14 * (qm_perm_sign 14 7 x * ∫ (x_1 : Config 14), tens g f x_1 * tens g f (x_1 ∘ ⇑(Equiv.symm (spinPerm 14 7 x)))))
  have n0 : ∀ n, 0 < qm_perms n 7 := fun n => by
    --> n : ℕ  ⊢ 0 < qm_perms n 7
    induction n with
    --> ⊢ 0 < qm_perms 0 7
    | zero => simp [Antisymmetry.perms_zero]
    --> ih : 0 < qm_perms n 7  ⊢ 0 < qm_perms (n + 1) 7
    | succ n ih => rw [Antisymmetry.perms_succ]; /-> ⊢ 0 < qm_choices (n + 1) 7 * qm_perms n 7 -/ exact Nat.mul_pos (Antisymmetry.choices_pos _ _) ih
  replace k := nonneg_of_mul_nonneg_right k (Nat.cast_pos.2 (n0 14))
  --> k : 0 ≤ ∑ x ∈ range (qm_perms 14 7), ((qm_perm_sign 14 7 x * form (molecule 14 7 nuclei) (tens g f) fun x_1 => tens g f (x_1 ∘ ⇑(Equiv.symm (spinPerm 14 7 x)))) - En 14 * (qm_perm_sign 14 7 x * ∫ (x_1 : Config 14), tens g f x_1 * tens g f (x_1 ∘ ⇑(Equiv.symm (spinPerm 14 7 x)))))
  replace n0 := n0 14
  --> n0 : 0 < qm_perms 14 7
  generalize qm_perms 14 7 = M at k n0
  --> M : ℕ;  k : 0 ≤ ∑ x ∈ range M, …;  n0 : 0 < M
  rw [sum_congr rfl (g := fun p => (if p%7=0 then 1 else 0) * ∫ x, ed (En 14) (tens g f) x), ← sum_mul] at k
  --> k : 0 ≤ (∑ i ∈ range M, if i % 7 = 0 then 1 else 0) * ∫ (x : Config 14), ed (En 14) (tens g f) x
  · exact nonneg_of_mul_nonneg_right k (sum_pos' (fun _ _ => by positivity) ⟨0, mem_range.2 n0, by simp⟩)
  --> ⊢ ∀ x ∈ range M, (qm_perm_sign 14 7 x * form (molecule 14 7 nuclei) (tens g f) fun x_1 => tens g f (x_1 ∘ ⇑(Equiv.symm (spinPerm 14 7 x)))) - En 14 * (qm_perm_sign 14 7 x * ∫ (x_1 : Config 14), tens g f x_1 * tens g f (x_1 ∘ ⇑(Equiv.symm (spinPerm 14 7 x)))) = (if x % 7 = 0 then 1 else 0) * …
  intro q _
  --> q : ℕ;  a✝ : q ∈ range M
  --> ⊢ (qm_perm_sign 14 7 q * form (molecule 14 7 nuclei) (tens g f) fun x => tens g f (x ∘ ⇑(Equiv.symm (spinPerm 14 7 q)))) - En 14 * (qm_perm_sign 14 7 q * ∫ (x : Config 14), tens g f x * tens g f (x ∘ ⇑(Equiv.symm (spinPerm 14 7 q)))) = (if q % 7 = 0 then 1 else 0) * …
  have ch : qm_choices 14 7 = 7 := rfl
  have v (i) : (spinPerm 14 7 q i).val = qm_swap 13 (13-q%7) (qm_perm 13 7 (q/7) i) := by rw [spinPerm_val, qm_perm]; /-> ⊢ (if 14 = 0 then ↑i else qm_swap (14 - 1) (14 - 1 - q % qm_choices 14 7) (qm_perm (14 - 1) 7 (q / qm_choices 14 7) ↑i)) = … -/ simp [ch]
  have l : (spinPerm 14 7 q (Fin.last 13)).val = 13-q%7 := by
    have s := Antisymmetry.perm_spec (N := 14) 7 (n := 13) (by omega) (q/7)
    --> s : Antisymmetry.Keeps 7 13 (Antisymmetry.perm 14 7 13 (q / 7)) ∧ (∀ (i : Fin 14), ↑((Antisymmetry.perm 14 7 13 (q / 7)) i) = qm_perm 13 7 (q / 7) ↑i) ∧ qm_perm_sign 13 7 (q / 7) = ↑↑(Equiv.Perm.sign (Antisymmetry.perm 14 7 13 (q / 7))) ∧ ∀ (ψ : (Fin 14 → Space) → ℝ), Pauli 7 ψ → ∀ (x : Fin 14 → Space), ψ (x ∘ ⇑(Antisymmetry.perm 14 7 13 (q / 7))) = qm_perm_sign 13 7 (q / 7) * ψ x
    rw [v, ← s.2.1, (s.1 _).2 (by simp)]; /-> ⊢ qm_swap 13 (13 - q % 7) ↑(Fin.last 13) = 13 - q % 7 -/ simp [qm_swap]
  split_ifs with h
  --> h : q % 7 = 0
  --> ⊢ (qm_perm_sign 14 7 q * form (molecule 14 7 nuclei) (tens g f) fun x => tens g f (x ∘ ⇑(Equiv.symm (spinPerm 14 7 q)))) - En 14 * (qm_perm_sign 14 7 q * ∫ (x : Config 14), tens g f x * tens g f (x ∘ ⇑(Equiv.symm (spinPerm 14 7 q)))) = 1 * ∫ (x : Config 14), ed (En 14) (tens g f) x
  · have s : qm_perm_sign 14 7 q = qm_perm_sign 13 7 (q/7) := by rw [qm_perm_sign]; /-> ⊢ (if 14 = 0 then 1 else (if q % qm_choices 14 7 = 0 then 1 else -1) * qm_perm_sign (14 - 1) 7 (q / qm_choices 14 7)) = qm_perm_sign 13 7 (q / 7) -/ simp [ch, h]
    have l : spinPerm 14 7 q (Fin.last 13) = Fin.last 13 := Fin.ext (by rw [l, h]; /-> ⊢ 13 - 0 = ↑(Fin.last 13) -/ rfl)
    have c (i : Fin 13) : spinPerm 14 7 q i.castSucc = (spinPerm 13 7 (q/7) i).castSucc := by
      ext; rw [v, h]; simp only [Fin.val_castSucc, spinPerm_val, qm_swap]; /-> ⊢ (if qm_perm 13 7 (q / 7) ↑i = 13 then 13 - 0 else if qm_perm 13 7 (q / 7) ↑i = 13 - 0 then 13 else qm_perm 13 7 (q / 7) ↑i) = qm_perm 13 7 (q / 7) ↑i -/ split_ifs <;> omega
    have e (x : Config 14) : tens g f (x ∘ spinPerm 14 7 q) = qm_perm_sign 14 7 q * tens g f x := by
      have := pauli_spinPerm p (q/7) fun a => x a.castSucc
      --> this : f ((fun a => x a.castSucc) ∘ ⇑(spinPerm 13 7 (q / 7))) = qm_perm_sign 13 7 (q / 7) * f fun a => x a.castSucc
      simp only [tens, Function.comp_def, l, c, s] at this ⊢; rw [this]; /-> this : (f fun x_1 => x ((spinPerm 13 7 (q / 7)) x_1).castSucc) = qm_perm_sign 13 7 (q / 7) * f fun a => x a.castSucc  ⊢ g (x (Fin.last 13)) * (qm_perm_sign 13 7 (q / 7) * f fun a => x a.castSucc) = qm_perm_sign 13 7 (q / 7) * (g (x (Fin.last 13)) * f fun a => x a.castSucc) -/ ring
    have e (x : Config 14) : qm_perm_sign 14 7 q * tens g f (x ∘ (spinPerm 14 7 q).symm) = tens g f x := by
      rw [← e]; /-> ⊢ tens g f ((x ∘ ⇑(Equiv.symm (spinPerm 14 7 q))) ∘ ⇑(spinPerm 14 7 q)) = tens g f x -/ simp [Function.comp_def]
    rw [form_comm, ← form_const_mul, ← integral_const_mul]
    --> ⊢ form (molecule 14 7 nuclei) (fun x => qm_perm_sign 14 7 q * …) (tens g f) - En 14 * ∫ (a : Config 14), qm_perm_sign 14 7 q * (tens g f a * tens g f (a ∘ ⇑(Equiv.symm (spinPerm 14 7 q)))) = …
    simp only [mul_left_comm (qm_perm_sign 14 7 q), e]
    --> ⊢ form (molecule 14 7 nuclei) (fun x => tens g f x) (tens g f) - En 14 * ∫ (a : Config 14), tens g f a * tens g f a = …
    rw [ed_int _ t, form_self]; /-> ⊢ ((molecule 14 7 nuclei).energy fun x => tens g f x) - … = 1 * ((Mo 14).energy (tens g f) - En 14 * ∫ (x : Config 14), tens g f x ^ 2) -/ simp [sq]
  --> h : ¬q % 7 = 0
  --> ⊢ (qm_perm_sign 14 7 q * form (molecule 14 7 nuclei) (tens g f) fun x => tens g f (x ∘ ⇑(Equiv.symm (spinPerm 14 7 q)))) - En 14 * (qm_perm_sign 14 7 q * ∫ (x : Config 14), tens g f x * tens g f (x ∘ ⇑(Equiv.symm (spinPerm 14 7 q)))) = 0 * ∫ (x : Config 14), ed (En 14) (tens g f) x
  · obtain ⟨j, hj⟩ := Fin.exists_castSucc_eq.2 (show spinPerm 14 7 q (Fin.last 13) ≠ Fin.last 13 from fun e => by rw [e] at l; simp at l; /-> e : (spinPerm 14 7 q) (Fin.last 13) = Fin.last 13;  l : 13 = 13 - q % 7  ⊢ False -/ omega)
    --> j : Fin 13;  hj : j.castSucc = (spinPerm 14 7 q) (Fin.last 13)
    have z (x : Config 14) : tens g f =ᶠ[𝓝 x] 0 ∨ (fun x => tens g f (x ∘ (spinPerm 14 7 q).symm)) =ᶠ[𝓝 x] 0 := by
      have c : ContinuousAt (fun x : Config 14 => ‖x (Fin.last 13)‖) x := (continuous_apply _).norm.continuousAt
      by_cases h : ‖x (Fin.last 13)‖ < R+1
      --> h : ‖x (Fin.last 13)‖ < R + 1
      · left; filter_upwards [c.eventually (gt_mem_nhds h)] with y hy
        --> y : Config 14;  hy : ‖y (Fin.last 13)‖ < R + 1  ⊢ tens g f y = 0 y
        by_contra n; /-> n : ¬tens g f y = 0 y  ⊢ False -/ linarith [h2 _ (left_ne_zero_of_mul n)]
      --> h : ¬‖x (Fin.last 13)‖ < R + 1
      · right; filter_upwards [c.eventually (lt_mem_nhds (show R < ‖x (Fin.last 13)‖ by linarith))] with y hy
        --> y : Config 14;  hy : R < ‖y (Fin.last 13)‖  ⊢ tens g f (y ∘ ⇑(Equiv.symm (spinPerm 14 7 q))) = 0 y
        by_contra n
        --> n : ¬tens g f (y ∘ ⇑(Equiv.symm (spinPerm 14 7 q))) = 0 y  ⊢ False
        have := (norm_le_pi_norm _ j).trans_lt (h1 _ (right_ne_zero_of_mul n))
        --> this : ‖(y ∘ ⇑(Equiv.symm (spinPerm 14 7 q))) j.castSucc‖ < R
        simp only [Function.comp, hj, Equiv.symm_apply_apply] at this; /-> this : ‖y (Fin.last 13)‖ < R -/ linarith
    rw [form, integral_eq_zero_of_ae (.of_forall fun x => ?_), integral_eq_zero_of_ae (.of_forall fun x => ?_)]
    --> ⊢ qm_perm_sign 14 7 q * 0 - En 14 * (qm_perm_sign 14 7 q * 0) = 0 * ∫ (x : Config 14), ed (En 14) (tens g f) x
    · simp
    --> x : Config 14  ⊢ tens g f x * tens g f (x ∘ ⇑(Equiv.symm (spinPerm 14 7 q))) = 0 x
    all_goals rcases z x with z|z <;> have := z.eq_of_nhds <;> simp only [pd, z.fderiv_eq, this] <;> simp
lemma lower : En 14 ≤ En 13 := by
  by_contra! H
  --> H : En 13 < En 14  ⊢ False
  obtain ⟨ε, hε, e⟩ : ∃ ε > 0, En 14 = En 13 + 20*ε := ⟨(En 14-En 13)/20, by linarith, by ring⟩
  obtain ⟨f, hf, p, n, s⟩ := near 13 hε
  --> f : Config 13 → ℝ;  hf : Test f;  p : Pauli 7 f;  n : ∫ (x : Config 13), f x ^ 2 = 1
  --> s : ∫ (x : Config 13), ed (En 13) f x < ε
  obtain ⟨R, _, hR⟩ := supp_bd hf
  --> R : ℝ;  left✝ : R > 0;  hR : ∀ (x : Config 13), f x ≠ 0 → ‖x‖ < R
  obtain ⟨g, hg, g1, g2, g3⟩ := far_fn (R+1+1/ε) hε
  --> g : Space → ℝ;  hg : Test g;  g1 : ∀ (y : Space), g y ≠ 0 → R + 1 + 1 / ε < ‖y‖
  --> g2 : 0 < ∫ (y : Space), g y ^ 2;  g3 : ∫ (y : Space), gradSq g y ≤ ε * ∫ (y : Space), g y ^ 2
  have : 0 < 1/ε := by positivity
  have k := tens_nn hg hf p hR fun y h => by linarith [g1 y h]
  --> k : 0 ≤ ∫ (x : Config 14), ed (En 14) (tens g f) x
  have i1 := tens_int (hg.pow 2).integrable (ed_d (En 13) hf.trial).integrable
  --> i1 : Integrable (tens (fun x => g x ^ 2) (ed (En 13) f)) volume
  have i2 := tens_int (g := fun y => gradSq g y/2 - 7*ε*g y^2) (by fun_prop) (hf.pow 2).integrable
  --> i2 : Integrable (tens (fun y => gradSq g y / 2 - 7 * ε * g y ^ 2) fun x => f x ^ 2) volume
  replace k := k.trans (integral_mono (ed_d _ (tens_test hg hf).trial).integrable (i1.add i2) fun x => ?_)
  --> k : 0 ≤ ∫ (x : Config 14), (tens (fun x => g x ^ 2) (ed (En 13) f) + tens (fun y => gradSq g y / 2 - 7 * ε * g y ^ 2) fun x => f x ^ 2) x
  · rw [integral_add' i1 i2] at k
    --> k : 0 ≤ (∫ (a : Config 14), tens (fun x => g x ^ 2) (ed (En 13) f) a) + ∫ (a : Config 14), tens … (fun x => f x ^ 2) a
    unfold tens at k
    --> k : 0 ≤ (∫ (a : Config 14), (fun x => g x ^ 2) (a (Fin.last 13)) * ed (En 13) f fun a_1 => a a_1.castSucc) + ∫ (a : Config 14), … (a (Fin.last 13)) * (fun x => f x ^ 2) fun a_1 => a a_1.castSucc
    rw [int_tens (ed (En 13) f) (fun y => g y^2), int_tens (fun y => f y^2) (fun y => gradSq g y/2 - 7*ε*g y^2), n,
      integral_sub (by fun_prop) (by fun_prop), integral_div, integral_const_mul] at k
    --> k : 0 ≤ ((∫ (y : Space), g y ^ 2) * ∫ (z : Config 13), ed (En 13) f z) + ((∫ (a : Space), gradSq g a) / 2 - 7 * ε * ∫ (a : Space), g a ^ 2) * 1
    nlinarith
  --> x : Config 14
  --> ⊢ ed (En 14) (tens g f) x ≤ (tens (fun x => g x ^ 2) (ed (En 13) f) + tens (fun y => gradSq g y / 2 - 7 * ε * g y ^ 2) fun x => f x ^ 2) x
  have a (i : Fin 13) : gradSqOf i.castSucc (tens g f) x = g (x (Fin.last 13))^2 * gradSqOf i f fun a => x a.castSucc := by
    have this (k : Fin 3) : (fun a : Fin 13 => unitOf i.castSucc k a.castSucc) = unitOf i k := by funext a; /-> a : Fin 13  ⊢ unitOf i.castSucc k a.castSucc = unitOf i k a -/ simp [unitOf, Pi.single_apply]
    simp only [gradSqOf, tens_pd hg hf, this]
    --> ⊢ ∑ x_1, (tens (pd (unitOf i.castSucc x_1 (Fin.last 13)) g) f x + tens g (pd (unitOf i x_1) f) x) ^ 2 = g (x (Fin.last 13)) ^ 2 * ∑ k, (pd (unitOf i k) f fun a => x a.castSucc) ^ 2
    simp only [unitOf, Pi.single_eq_of_ne' (Fin.castSucc_ne_last i)]
    --> ⊢ ∑ x_1, (tens (pd 0 g) f x + tens g (pd (Pi.single i (unit x_1)) f) x) ^ 2 = g (x (Fin.last 13)) ^ 2 * ∑ k, (pd (Pi.single i (unit k)) f fun a => x a.castSucc) ^ 2
    simp [tens, pd, mul_pow, mul_sum]
  have b : gradSqOf (Fin.last 13) (tens g f) x = gradSq g (x (Fin.last 13)) * (f fun a => x a.castSucc)^2 := by
    simp only [gradSqOf, tens_pd hg hf, unitOf, Pi.single_eq_of_ne (Fin.castSucc_ne_last _)]
    --> ⊢ ∑ x_1, (tens (pd (Pi.single (Fin.last 13) (unit x_1) (Fin.last 13)) g) f x + tens g (pd (fun a => 0) f) x) ^ 2 = …
    simp [tens, pd, mul_pow, sum_mul, gradSq, ← Pi.zero_def]
  have c : (∑ j, 1/‖x (Fin.last 13) - x j‖) * tens g f x^2 ≤ 13*ε*tens g f x^2 := by
    by_cases n : tens g f x = 0
    --> n : tens g f x = 0
    · simp [n]
    --> n : ¬tens g f x = 0
    gcongr ?_ * _
    --> ⊢ ∑ j, 1 / ‖x (Fin.last 13) - x j‖ ≤ 13 * ε
    have this (j : Fin 13) : 1/‖x (Fin.last 13) - x j.castSucc‖ ≤ ε := by
      rw [← one_div_one_div ε]; apply one_div_le_one_div_of_le this
      --> ⊢ 1 / ε ≤ ‖x (Fin.last 13) - x j.castSucc‖
      linarith [(norm_le_pi_norm _ j).trans_lt (hR _ (right_ne_zero_of_mul n)), g1 _ (left_ne_zero_of_mul n), norm_sub_norm_le (x (Fin.last 13)) (x j.castSucc)]
    rw [Fin.sum_univ_castSucc]; /-> ⊢ ∑ i, 1 / ‖x (Fin.last 13) - x i.castSucc‖ + 1 / ‖x (Fin.last 13) - x (Fin.last 13)‖ ≤ 13 * ε -/ simpa using sum_le_sum (s := univ) fun j _ => this j
  rw [ed, Fin.sum_univ_castSucc, pot_rem x (Fin.last 13)]
  --> ⊢ (∑ i, gradSqOf i.castSucc (tens g f) x + gradSqOf (Fin.last 13) (tens g f) x) / 2 + (((Mo 13).potential fun a => x ((Fin.last 13).succAbove a)) - Vn (x (Fin.last 13)) + ∑ j, 1 / ‖x (Fin.last 13) - x j‖ - En 14) * tens g f x ^ 2 ≤ …
  have d := mul_nonneg (Vn_nn (x (Fin.last 13))) (sq_nonneg (tens g f x))
  --> d : 0 ≤ Vn (x (Fin.last 13)) * tens g f x ^ 2
  simp only [a, b, ← mul_sum, Fin.succAbove_last, Pi.add_apply, tens, ed, e] at c d ⊢
  --> c : (∑ j, 1 / ‖x (Fin.last 13) - x j‖) * (g (x (Fin.last 13)) * f fun a => x a.castSucc) ^ 2 ≤ 13 * ε * (g (x (Fin.last 13)) * f fun a => x a.castSucc) ^ 2
  --> d : 0 ≤ Vn (x (Fin.last 13)) * (g (x (Fin.last 13)) * f fun a => x a.castSucc) ^ 2  ⊢ (long)
  linarith
end EA
end
end

-- Module Main
def Main.Facts : Prop :=
  ((Numerics.«II») ≤ (1.01562 : ℝ)) ∧
  True
theorem Facts.Grid (h : _root_.Facts) : Grid.Facts :=
  ⟨h.1, h.2.1, h.2.2.1, h.2.2.2.1, trivial⟩
theorem Facts.Pair (h : _root_.Facts) : Pair.Facts :=
  ⟨h.2.2.2.2.1, h.2.2.2.2.2.1, h.2.2.2.2.2.2.1, h.2.2.2.2.2.2.2.1, trivial⟩
theorem Facts.Cell (h : _root_.Facts) : Cell.Facts :=
  ⟨h.2.2.2.2.2.2.2.2.1, h.2.2.2.2.2.2.2.2.2.1, h.2.2.2.2.2.2.2.2.2.2.1, h.2.2.2.2.2.2.2.2.2.2.2.1, trivial⟩
theorem Facts.Disc (h : _root_.Facts) : Disc.Facts :=
  ⟨h.2.2.2.2.2.2.2.2.2.2.2.2.1, h.2.2.2.2.2.2.2.2.2.2.2.2.2.1, h.2.2.2.2.2.2.2.2.2.2.2.2.2.2.1, h.2.2.2.2.2.2.2.2.2.2.2.2.2.2.2.1, h.2.2.2.2.2.2.2.2.2.2.2.2.2.2.2.2.1, h.2.2.2.2.2.2.2.2.2.2.2.2.2.2.2.2.2.1, h.2.2.2.2.2.2.2.2.2.2.2.2.2.2.2.2.2.2.1, trivial⟩
theorem Facts.HF (h : _root_.Facts) : HF.Facts := …  -- left out, as it's much like another proof
theorem Facts.One (h : _root_.Facts) : One.Facts :=
  ⟨h.2.2.2.2.2.2.2.2.2.2.2.2.2.2.2.2.2.2.2.2.2.2.1, trivial⟩
theorem Facts.Main (h : _root_.Facts) : Main.Facts :=
  ⟨h.2.2.2.2.2.2.2.2.2.2.2.2.2.2.2.2.2.2.2.2.2.2.2.1, trivial⟩
section
theorem main : Facts → Claim (0) ∧ ¬Claim (1.01562) := fun h =>
  ⟨sub_nonneg.2 EA.lower, not_le.2 ((EA.final h.Grid h.Cell h.Disc h.Pair h.HF h.One).trans_le h.Main.1)⟩
end
```
